# CHLiN: potential at nucleus: bounds proved in Lean

## Problem

I want rigorous lower and upper bounds on the electrons' Coulomb potential at one nucleus in the ground state of a model transition state for passing a hydrogen atom from LiH to CN. That is the mean of Σ 1/rᵢ, a positive number, where rᵢ is electron i's distance from the hydrogen nucleus at (0, 0, -1.921), in atomic units. The Hamiltonian is the nonrelativistic Coulomb one, with fixed point nuclei, whose positions the Lean file below gives in bohr. If the lowest level is degenerate, I want the least value over its real wave functions.

## Result

The exact value is between 2.94851 and 13.86598. The bounds differ by 79% of the upper one.

## The claim in Lean 4

```lean
import Mathlib

open MeasureTheory

abbrev Space := EuclideanSpace ℝ (Fin 3)

/-- `N` quantum particles: their masses, their potential energy, and a condition on their wave function. -/
structure Particles (N : ℕ) where
  mass : Fin N → ℝ
  potential : (Fin N → Space) → ℝ
  Allowed : ((Fin N → Space) → ℝ) → Prop

def Particles.IsState {N : ℕ} (S : Particles N) (ψ : (Fin N → Space) → ℝ) : Prop :=
  ContDiff ℝ (⊤ : ℕ∞) ψ ∧ HasCompactSupport ψ ∧ S.Allowed ψ ∧ ∫ x, ψ x ^ 2 = 1

noncomputable def kinetic {N : ℕ} (mass : Fin N → ℝ) (ψ : (Fin N → Space) → ℝ)
    (x : Fin N → Space) : ℝ :=
  ∑ i, ∑ k, fderiv ℝ ψ x (Pi.single i (EuclideanSpace.single k 1)) ^ 2 / (2 * mass i)

noncomputable def Particles.energy {N : ℕ} (S : Particles N) (ψ : (Fin N → Space) → ℝ) : ℝ :=
  ∫ x, (kinetic S.mass ψ x + S.potential x * ψ x ^ 2)

noncomputable def Particles.groundEnergy {N : ℕ} (S : Particles N) : ℝ :=
  sInf (S.energy '' {ψ | S.IsState ψ})

/-- The Pauli principle for electrons, of which the first `up` have spin up and the rest spin down. -/
def Pauli {N : ℕ} (up : ℕ) (ψ : (Fin N → Space) → ℝ) : Prop :=
  ∀ i j : Fin N, i ≠ j → (i.val < up ↔ j.val < up) → ∀ x, ψ (x ∘ Equiv.swap i j) = -ψ x

/-- The Coulomb energy of electrons at `x`, among nuclei given as (charge, position). -/
noncomputable def coulomb {N : ℕ} (nuclei : List (ℝ × Space)) (x : Fin N → Space) : ℝ :=
  ∑ i, ((∑ j ∈ Finset.Iio i, 1 / ‖x i - x j‖) - (nuclei.map fun n => n.1 / ‖x i - n.2‖).sum)

/-- The Coulomb repulsion of the nuclei, with each pair counted once. -/
noncomputable def nuclearRepulsion : List (ℝ × Space) → ℝ
  | [] => 0
  | n :: rest => (rest.map fun m => n.1 * m.1 / ‖n.2 - m.2‖).sum + nuclearRepulsion rest

/-- `N` electrons, `up` of them with spin up, among fixed nuclei. -/
noncomputable def molecule (N up : ℕ) (nuclei : List (ℝ × Space)) : Particles N where
  mass _ := 1
  potential x := coulomb nuclei x + nuclearRepulsion nuclei
  Allowed := Pauli up

/-- The same particles, with a further condition on their wave function. -/
def Particles.restrict {N : ℕ} (S : Particles N) (P : ((Fin N → Space) → ℝ) → Prop) : Particles N :=
  { S with Allowed := fun ψ => S.Allowed ψ ∧ P ψ }

/-- The same particles, with `V` added to their potential energy. -/
def Particles.perturb {N : ℕ} (S : Particles N) (V : (Fin N → Space) → ℝ) : Particles N :=
  { S with potential := fun x => S.potential x + V x }

/-- The energy levels, by the min-max principle. They are counted from 0, with multiplicity. -/
noncomputable def Particles.level {N : ℕ} (S : Particles N) (k : ℕ) : ℝ :=
  sInf {E | ∃ ψ : Fin (k + 1) → (Fin N → Space) → ℝ, ∀ c : Fin (k + 1) → ℝ, ∑ a, c a ^ 2 = 1 →
    S.IsState (∑ a, c a • ψ a) ∧ S.energy (∑ a, c a • ψ a) ≤ E}

noncomputable def mean {N : ℕ} (f ψ : (Fin N → Space) → ℝ) : ℝ :=
  ∫ x, f x * ψ x ^ 2

/-- The value of `A` in the ground state, or its least value if there are several: the lower limit of
`A ψ` as the energy of `ψ` tends to the lowest. -/
noncomputable def Particles.groundValue {N : ℕ} (S : Particles N) (A : ((Fin N → Space) → ℝ) → ℝ) : ℝ :=
  sSup {a | ∃ ε > 0, ∀ ψ, S.IsState ψ → S.energy ψ ≤ S.groundEnergy + ε → a ≤ A ψ}

noncomputable def nuclei : List (ℝ × Space) :=
  [(3, !₂[0, 0, -5.657]), (1, !₂[0, 0, -1.921]), (6, !₂[0, 0, 2.648]),
   (7, !₂[0, 0, 0.43])]

noncomputable def quantity : ℝ :=
  (molecule 17 9 nuclei).groundValue (mean fun x => ∑ i, 1 / ‖x i - !₂[0, 0, -1.921]‖)

def Claim (bound : ℝ) : Prop :=
  bound ≤ quantity
```

## Numerical facts

These assertions were checked in ball arithmetic. The proof assumes them, as the proposition `Facts` about exact real numbers, with their definitions in the namespace `Numerics`. A body of `...` stands for an array in the certificate.

```python
bits = 320
def bs(a: Nat) -> Real: ...
def bR(a: Nat, k: Nat) -> Real: ...
def C0(i: Nat, a: Nat) -> Real: ...
def nc(l: Nat) -> Nat: ...
def cc(l: Nat, j: Nat) -> Real: ...
def cs(l: Nat, j: Nat) -> Real: ...
def cz(l: Nat, j: Nat) -> Real: ...
def mu(l: Nat) -> Real: ...
def nu(s: Nat) -> Nat: ...
def nz(s: Nat) -> Nat: ...
def nk(s: Nat) -> Nat: ...
def gU(s: Nat, i: Nat) -> Real: ...
def gZ(s: Nat, i: Nat) -> Real: ...
def ks(s: Nat, p: Nat) -> Nat: ...
def BB(s: Nat, k: Nat, p: Nat) -> Real: ...
def piv(s: Nat, a: Nat) -> Nat: ...
def CT(s: Nat, k: Nat, a: Nat) -> Real: ...
def maxN() -> Nat: ...
def maxW() -> Nat: ...
def B0(x: Real) -> Real:
    return sqrt(pi) / 2 * erf(sqrt(x)) / sqrt(x) if 0.000001 < x else boys(0, x)
def B1(x: Real) -> Real:
    return (B0(x) - exp(-x)) / (2 * x) if 0.000001 < x else boys(1, x)
def FF(s: Real, q: Real) -> Real:
    return 2 / sqrt(pi) / sqrt(s) * B0(q / s)
def FD(s: Real, q: Real) -> Real:
    return 2 / sqrt(pi) / sqrt(s) * B1(q / s) / s
@table(901)
def wid(k: Nat) -> Real:
    return exp(real(k) / 30 - 7)
def ZH(l: Nat) -> Real:
    return 4.2 if l == 0 else 0
def PH(l: Nat) -> Real:
    return 0 if l == 0 else 9
def NN(s: Nat) -> Nat:
    return nz(s) * nu(s)
def ua(s: Nat, p: Nat) -> Real:
    return gU(s, p % nu(s))
def ub(s: Nat, p: Nat) -> Real:
    return gU(s, p % nu(s) + 1)
def za(s: Nat, p: Nat) -> Real:
    return gZ(s, p // nu(s))
def zb(s: Nat, p: Nat) -> Real:
    return gZ(s, p // nu(s) + 1)
# Affine minorants on a cell: t = 0 value, 1 slope in u, 2 slope in z.
def rep(w: Real, y: Real, a: Real, b: Real, c: Real, d: Real, t: Nat) -> Real:
    q = (a + b) / 2 + ((c + d) / 2 - y) ** 2
    return FF(w, q) - FD(w, q) * ((d - c) ** 2 / 4) if t == 0 else (-FD(w, q) if t == 1 else -FD(w, q) * (c + d - 2 * y))
def chord(r: Real, R: Real, y: Real, a: Real, b: Real, c: Real, d: Real, t: Nat) -> Real:
    return ((a + b) / 2 + ((c + d) / 2 - y) ** 2 - (r * r + r * R + R * R) if t == 0 else (1 if t == 1 else c + d - 2 * y)) / (r * R * (r + R))
def att(y: Real, a: Real, b: Real, c: Real, d: Real, t: Nat) -> Real:
    r = sqrt(a + (c - y if y < c else (y - d if d < y else 0)) ** 2)
    return chord(r, sqrt(b + max((c - y) ** 2, (d - y) ** 2)), y, a, b, c, d, t) if 0.000002 < r else (-500000 if t == 0 else 0)
def aff(l: Nat, k: Nat, a: Real, b: Real, c: Real, d: Real, t: Nat) -> Real:
    return 3 * att(-5.657, a, b, c, d, t) + ZH(l) * att(-1.921, a, b, c, d, t) + 6 * att(2.648, a, b, c, d, t) + 7 * att(0.43, a, b, c, d, t) + PH(l) * rep(0.0001, -1.921, a, b, c, d, t) + sum(cc(l, j) * rep(wid(k) + cs(l, j), cz(l, j), a, b, c, d, t) for j in range(nc(l))) + (-FF(wid(k) + wid(k), 0) / 2 - mu(l) if t == 0 else 0)
def cen(m: Nat, a: Real, b: Real, t: Nat) -> Real:
    w = 1 / max((a + b) / 2, 1.5 * (b - a))
    return 0.49995 * real(m) ** 2 * (2 * w - (a + b) / 2 * w ** 2 if t == 0 else (-(w ** 2) if t == 1 else 0))
def FB(w: Real, q: Real, e: Real, t: Nat) -> Real:
    return 2 / sqrt(pi) / sqrt(w) * e if t == 0 else 2 / sqrt(pi) / sqrt(w) * ((e - exp(-(q / w))) / (2 * (q / w)) if 0.000001 < q / w else boys(1, q / w)) / w
def rp(f: Real, g: Real, y: Real, c: Real, d: Real, t: Nat) -> Real:
    return f - g * ((d - c) ** 2 / 4) if t == 0 else (-g if t == 1 else -g * (c + d - 2 * y))
def rep2(e: Real, w: Real, y: Real, a: Real, b: Real, c: Real, d: Real, t: Nat) -> Real:
    q = (a + b) / 2 + ((c + d) / 2 - y) ** 2
    return rp(FB(w, q, e, 0), FB(w, q, e, 1), y, c, d, t)
@table(maxN(), 6, max(nc(0), nc(1)))
def BT(p: Nat, s: Nat, j: Nat) -> Real:
    return B0(((ua(s, p) + ub(s, p)) / 2 + ((za(s, p) + zb(s, p)) / 2 - cz(s // 3, j)) ** 2) / (wid(ks(s, p)) + cs(s // 3, j))) if p < NN(s) and j < nc(s // 3) else 0
def aff2(p: Nat, s: Nat, l: Nat, k: Nat, a: Real, b: Real, c: Real, d: Real, t: Nat) -> Real:
    return 3 * att(-5.657, a, b, c, d, t) + ZH(l) * att(-1.921, a, b, c, d, t) + 6 * att(2.648, a, b, c, d, t) + 7 * att(0.43, a, b, c, d, t) + PH(l) * rep(0.0001, -1.921, a, b, c, d, t) + sum(cc(l, j) * rep2(BT(p, s, j), wid(k) + cs(l, j), cz(l, j), a, b, c, d, t) for j in range(nc(l))) + (-FF(wid(k) + wid(k), 0) / 2 - mu(l) if t == 0 else 0)
def af1(s: Nat, p: Nat, t: Nat) -> Real:
    return aff2(p, s, s // 3, ks(s, p), ua(s, p), ub(s, p), za(s, p), zb(s, p), t) + cen(s % 3, ua(s, p), ub(s, p), t)
def af0(s: Nat, p: Nat, t: Nat) -> Real:
    return aff(s // 3, ks(s, p), ua(s, p), ub(s, p), za(s, p), zb(s, p), t) + cen(s % 3, ua(s, p), ub(s, p), t)
@table(maxN(), 6, 3)
def af(p: Nat, s: Nat, t: Nat) -> Real:
    return af1(s, p, t) if p < NN(s) else 0
def hU(s: Nat, p: Nat) -> Real:
    return ub(s, p) - ua(s, p)
def hZ(s: Nat, p: Nat) -> Real:
    return zb(s, p) - za(s, p)
def pU(s: Nat, p: Nat) -> Real:
    return (sqrt(ub(s, p)) - sqrt(ua(s, p))) ** 2 / 8
def pZ(s: Nat, p: Nat) -> Real:
    return hZ(s, p) ** 2 / 8
def dev(s: Nat, p: Nat) -> Real:
    return (abs(af(p, s, 1)) * hU(s, p) + abs(af(p, s, 2)) * hZ(s, p)) / 2 - af(p, s, 0)
def sqv(s: Nat, p: Nat) -> Real:
    return ((af(p, s, 1) * hU(s, p)) ** 2 + (af(p, s, 2) * hZ(s, p)) ** 2) / 12
@table(maxN(), 6)
def tt(p: Nat, s: Nat) -> Real:
    return max(-dev(s, p), min(0.1 / (pU(s, p) + pZ(s, p)), sqrt(sqv(s, p) / (pU(s, p) + pZ(s, p)) / min(20, 1 + abs(af(p, s, 0)))))) if p < NN(s) else 1
def gg(s: Nat, p: Nat) -> Real:
    return max(0, tt(p, s) + dev(s, p))
def tU(s: Nat, p: Nat) -> Real:
    return 0.49995 - gg(s, p) * pU(s, p)
def tZ(s: Nat, p: Nat) -> Real:
    return 0.49995 - gg(s, p) * pZ(s, p)
def aL(s: Nat, p: Nat) -> Real:
    return tU(s, p) * (2 * hZ(s, p) / hU(s, p)) * (4 * ua(s, p))
def aR(s: Nat, p: Nat) -> Real:
    return tU(s, p) * (2 * hZ(s, p) / hU(s, p)) * (4 * ub(s, p))
def aZ(s: Nat, p: Nat) -> Real:
    return tZ(s, p) * (2 * hU(s, p) / hZ(s, p))
def har(a: Real, b: Real) -> Real:
    return a * b / (a + b)
@table(maxN(), 6)
def kU(p: Nat, s: Nat) -> Real:
    return har(aR(s, p), aL(s, p + 1)) if p + 1 < NN(s) and p % nu(s) + 1 < nu(s) else 0
@table(maxN(), 6)
def kZ(p: Nat, s: Nat) -> Real:
    return har(aZ(s, p), aZ(s, p + nu(s))) if p + nu(s) < NN(s) else 0
def dg(s: Nat, p: Nat) -> Real:
    return hU(s, p) * hZ(s, p) * (af(p, s, 0) - sqv(s, p) / tt(p, s))
def AA(s: Nat, p: Nat, d: Nat) -> Real:
    return (dg(s, p) + kU(p, s) + kZ(p, s) + (kU(p - 1, s) if 1 <= p else 0) + (kZ(p - nu(s), s) if nu(s) <= p else 0) if d == 0 else 0) - (kU(p, s) if d == 1 else 0) - (kZ(p, s) if d == nu(s) else 0)
assert all(0 <= cc(l, j) and 0 < cs(l, j) for l in range(2) for j in range(nc(l)))
assert all(mu(l) <= -0.003 for l in range(2))
assert all(0 < nu(s) and gU(s, 0) == 0 and 100000000 <= gU(s, nu(s)) and gZ(s, 0) <= -10010 and 10010 <= gZ(s, nz(s)) for s in range(6))
assert all(0 <= ua(s, p) and 0 < hU(s, p) and 0 < hZ(s, p) and 0 < tt(p, s) and 0 < tU(s, p) and 0 < tZ(s, p) and ks(s, p) <= 900 for s in range(6) for p in range(NN(s)))
# Banded LDL factorisation.
@table(6, maxN(), maxW())
def GG(s: Nat, p: Nat, d: Nat) -> Real:
    return (AA(s, p, d) if p == 0 else AA(s, p, d) - sum(GG(s, p - 1 - (7 * (7 * t + e) + c), (7 * (7 * t + e) + c) + 1) * GG(s, p - 1 - (7 * (7 * t + e) + c), d + (7 * (7 * t + e) + c) + 1) / GG(s, p - 1 - (7 * (7 * t + e) + c), 0) for c in range(7) for e in range(7) for t in range(((min(p, nu(s) - d) + 6 - c) // 7 + 6 - e) // 7))) if p < NN(s) else 0
@table(6, 10, maxN())
def YY(s: Nat, k: Nat, p: Nat) -> Real:
    return (BB(s, k, p) if p == 0 else BB(s, k, p) - sum(GG(s, p - 1 - t, t + 1) * YY(s, k, p - 1 - t) / GG(s, p - 1 - t, 0) for t in range(min(p, nu(s))))) if p < NN(s) and k < nk(s) else 0
def cnt(s: Nat, p: Nat) -> Nat:
    return sum(1 if piv(s, a) == p else 0 for a in range(nk(s)))
@table(maxN(), 6, 10)
def XX(p: Nat, s: Nat, a: Nat) -> Real:
    return sum(CT(s, k, a) * YY(s, k, p) for k in range(nk(s)))
def ww(s: Nat, p: Nat) -> Real:
    return 1 / GG(s, p, 0) if cnt(s, p) == 0 else 0
def MM(s: Nat, a: Nat, b: Nat) -> Real:
    return (GG(s, piv(s, a), 0) if a == b else 0) + XX(piv(s, a), s, b) + XX(piv(s, b), s, a) - sum(CT(s, k, a) * CT(s, k, b) for k in range(nk(s))) - sum(ww(s, p) * XX(p, s, a) * XX(p, s, b) for p in range(NN(s)))
assert all((cnt(s, p) == 0 and 0 < GG(s, p, 0)) or (cnt(s, p) == 1 and GG(s, p, 0) < 0) for s in range(6) for p in range(NN(s)))
assert all(piv(s, a) < NN(s) for s in range(6) for a in range(nk(s)))
assert all(psd(nk(s), lambda a, b: MM(s, a, b)) for s in range(6))
assert all(nk(3 * l + 2) == 0 for l in range(2))
def tr(s: Nat) -> Real:
    return sum(BB(s, k, p) ** 2 / (hU(s, p) * hZ(s, p)) for k in range(nk(s)) for p in range(NN(s)))
def JJ(l: Nat) -> Real:
    return sum(cc(l, i) * cc(l, j) * FF(cs(l, i) + cs(l, j), (cz(l, i) - cz(l, j)) ** 2) for i in range(nc(l)) for j in range(nc(l)))
def low(l: Nat) -> Real:
    return 17 * mu(l) - 2 * (tr(3 * l) + 2 * tr(3 * l + 1)) - JJ(l) / 2
assert show(low(0)) < show(low(1))
# The trial determinant.
def nb() -> Nat: ...
assert all(0 < bs(a) for a in range(nb()))
def qq(a: Nat, b: Nat) -> Real:
    return sum((bR(a, k) - bR(b, k)) ** 2 for k in range(3))
@table(nb(), nb())
def SS(a: Nat, b: Nat) -> Real:
    return exp(-qq(a, b) / (bs(a) + bs(b))) / sqrt(pi * (bs(a) + bs(b))) ** 3
@table(nb(), nb())
def pw(a: Nat, b: Nat) -> Real:
    return bs(a) * bs(b) / (bs(a) + bs(b))
@table(nb(), nb(), 3)
def pc(a: Nat, b: Nat, k: Nat) -> Real:
    return (bs(b) * bR(a, k) + bs(a) * bR(b, k)) / (bs(a) + bs(b))
def VV(y: Real, a: Nat, b: Nat) -> Real:
    return SS(a, b) * FF(pw(a, b), pc(a, b, 0) ** 2 + pc(a, b, 1) ** 2 + (pc(a, b, 2) - y) ** 2)
def TT(a: Nat, b: Nat) -> Real:
    return SS(a, b) * (6 / (bs(a) + bs(b)) - 4 * qq(a, b) / (bs(a) + bs(b)) ** 2)
@table(17, nb())
def C1(i: Nat, a: Nat) -> Real:
    return C0(i, a) - sum((sum(C0(i, b) * C1(j, c) * SS(b, c) for b in range(nb()) for c in range(nb())) / sum(C1(j, b) * C1(j, c) * SS(b, c) for b in range(nb()) for c in range(nb())) * C1(j, a) if j < i and i // 9 == j // 9 else 0) for j in range(17))
@table(17)
def nrm(i: Nat) -> Real:
    return sum(C1(i, b) * C1(i, c) * SS(b, c) for b in range(nb()) for c in range(nb()))
assert all(0 < nrm(i) for i in range(17))
def C2(i: Nat, a: Nat) -> Real:
    return C1(i, a) / sqrt(nrm(i))
@table(2, nb(), nb())
def DD(s: Nat, a: Nat, b: Nat) -> Real:
    return sum(C2(i, a) * C2(i, b) if i // 9 == s else 0 for i in range(17))
@table(nb(), nb())
def DT(a: Nat, b: Nat) -> Real:
    return sum(C2(i, a) * C2(i, b) for i in range(17))
def ERI(a: Nat, b: Nat, c: Nat, d: Nat) -> Real:
    return SS(a, b) * SS(c, d) * FF(pw(a, b) + pw(c, d), sum((pc(a, b, k) - pc(c, d, k)) ** 2 for k in range(3)))
E1 = sum(DT(a, b) * (TT(a, b) / 2 - (3 * VV(-5.657, a, b) + VV(-1.921, a, b) + 6 * VV(2.648, a, b) + 7 * VV(0.43, a, b))) for a in range(nb()) for b in range(nb()))
def W4(a: Nat, b: Nat, c: Nat, d: Nat) -> Real:
    return DT(a, b) * DT(c, d) - DD(0, a, d) * DD(0, b, c) - DD(1, a, d) * DD(1, b, c)
def G4(a: Nat, b: Nat, c: Nat, d: Nat) -> Real:
    return 0 if a < b or c < d else (0.5 if a == b else 1) * (0.5 if c == d else 1) * (W4(a, b, c, d) + W4(b, a, c, d) + W4(a, b, d, c) + W4(b, a, d, c)) * ERI(a, b, c, d)
E2 = sum(0 if a < c else (1 if a == c else 2) * G4(a, b, c, d) for a in range(nb()) for b in range(nb()) for c in range(nb()) for d in range(nb()))
assert show((E1 + E2 / 2 - low(0)) / 3.2) < 13.86598
assert 2.94851 < show((low(1) - (E1 + E2 / 2)) / 10)
assert all(gU(3 * l + m, 0) == gU(3 * l, 0) and gU(3 * l + m, nu(3 * l + m)) == gU(3 * l, nu(3 * l)) and gZ(3 * l + m, 0) == gZ(3 * l, 0) and gZ(3 * l + m, nz(3 * l + m)) == gZ(3 * l, nz(3 * l)) for l in range(2) for m in range(3))
```

The certificate's arrays, by value or by size: nc = [20, 13]; cc: 2 × 20; cs: 2 × 20; cz: 2 × 20; mu = [-1.4737363919523805, -0.0060000000000177585]; nu = [115, 78, 59, 102, 70, 59]; nz = [390, 256, 203, 349, 232, 203]; nk = [7, 1, 0, 5, 1, 0]; gU: 6 × 116; gZ: 6 × 391; ks: 6 × 44850; BB: 6 × 7 × 44850; piv: 6 × 7; CT: 6 × 10 × 10; maxN = 44850; maxW = 116; nb = 118; bs: 118; bR: 118 × 3; C0: 17 × 118.

The calls to `show` printed:

```text
[-100.4261796690150554937575 +/- 4.30e-23]
[-174.2841895839829322229679 +/- 4.01e-23]
[13.86497889270900652410872 +/- 8.77e-25]
[2.949007745829905585206241 +/- 1.24e-26]
```

## Proof

Comments that start with `-->` or `/->` are Lean's own output: what is new in the first goal and its hypotheses before the next tactic, apart from very long entries. In them, … is a subterm that hasn't changed since that goal or hypothesis was last shown.

```lean
noncomputable section
open MeasureTheory Real Numerics Set
lemma B0_eq (x) : B0 x=boys 0 x := …  -- left out, as it's much like another proof
lemma B1_eq (x) : B1 x=boys 1 x := by
  unfold B1; split_ifs with h
  swap; /-> h : ¬1e-6 < x  ⊢ boys 1 x = boys 1 x -/ rfl
  --> h : 1e-6 < x  ⊢ (B0 x - rexp (-x)) / (2 * x) = boys 1 x
  have p : 0<x := by linarith
  have : ∫t in (0:ℝ)..1,t^(2*0)*exp (-x*t^2)-2*x*(t^(2*1)*exp (-x*t^2))=1*exp (-x*1^2)-0*exp (-x*0^2) :=
    intervalIntegral.integral_eq_sub_of_hasDerivAt (f:=fun t=>t*exp (-x*t^2)) (fun t _=>((hasDerivAt_id t).fun_mul ((hasDerivAt_pow 2 t).const_mul (-x)).exp).congr_deriv (by simp; ring)) (Continuous.intervalIntegrable (by fun_prop) _ _)
  rw [intervalIntegral.integral_sub (Continuous.intervalIntegrable (by fun_prop) _ _) (Continuous.intervalIntegrable (by fun_prop) _ _),intervalIntegral.integral_const_mul (2*x),one_pow,mul_one (-x)] at this
  rw [B0_eq,div_eq_iff (by positivity)]; unfold boys; linarith
def gn (s:ℝ) (A x:Space) : ℝ := exp (-‖x-A‖^2/s)/√(π*s)^3
lemma gn_pos {s:ℝ} (h:0<s) (A x) : 0<gn s A x := by unfold gn; /-> ⊢ 0 < rexp (-‖x - A‖ ^ 2 / s) / √(π * s) ^ 3 -/ positivity
lemma gn_comm (s A B) : gn s A B=gn s B A := by simp [gn,norm_sub_rev]
lemma ns3 (x:Space) : ‖x‖^2=x 0^2+x 1^2+x 2^2 := by simp [EuclideanSpace.norm_sq_eq,Fin.sum_univ_three]
lemma gn_one {s:ℝ} (h:0<s) (A) : ∫x,gn s A x=1 := by
  unfold gn
  --> ⊢ ∫ (x : Space), rexp (-‖x - A‖ ^ 2 / s) / √(π * s) ^ 3 = 1
  rw [integral_div,integral_sub_right_eq_self (fun x:Space=>exp (-‖x‖^2/s))]
  --> ⊢ (∫ (x : Space), rexp (-‖x‖ ^ 2 / s) ∂volume) / √(π * s) ^ 3 = 1
  simp_rw [show ∀x:Space,-‖x‖^2/s= -s⁻¹*‖x‖^2 from fun x=>by ring]
  --> ⊢ (∫ (x : Space), rexp (-s⁻¹ * ‖x‖ ^ 2) ∂volume) / √(π * s) ^ 3 = 1
  rw [GaussianFourier.integral_rexp_neg_mul_sq_norm (by positivity),div_eq_one_iff_eq (by positivity),sqrt_eq_rpow,←rpow_natCast,←rpow_mul (by positivity)]
  --> ⊢ (π / s⁻¹) ^ (↑(Module.finrank ℝ Space) / 2) = (π * s) ^ (1 / 2 * ↑3)
  norm_num
lemma gn_int {s:ℝ} (h:0<s) (A) : Integrable (gn s A) := .of_integral_ne_zero (by simp [gn_one h])
def mid (s t:ℝ) (A B:Space) : Space := (s+t)⁻¹•(t•A+s•B)
lemma gn_mul {s t:ℝ} (h:0<s) (k:0<t) (A B x) : gn s A x*gn t B x=gn (s+t) B A*gn (s*t/(s+t)) (mid s t A B) x := by
  unfold gn
  --> ⊢ rexp (-‖x - A‖ ^ 2 / s) / √(π * s) ^ 3 * (rexp (-‖x - B‖ ^ 2 / t) / √(π * t) ^ 3) = rexp (-‖A - B‖ ^ 2 / (s + t)) / √(π * (s + t)) ^ 3 * (rexp (-‖x - mid s t A B‖ ^ 2 / (s * t / (s + t))) / √(π * (s * t / (s + t))) ^ 3)
  rw [div_mul_div_comm,div_mul_div_comm,←exp_add,←exp_add,←mul_pow,←mul_pow,←sqrt_mul (by positivity),←sqrt_mul (by positivity)]
  --> ⊢ rexp (-‖x - A‖ ^ 2 / s + -‖x - B‖ ^ 2 / t) / √(π * s * (π * t)) ^ 3 = rexp (-‖A - B‖ ^ 2 / (s + t) + -‖x - mid s t A B‖ ^ 2 / (s * t / (s + t))) / √(π * (s + t) * (π * (s * t / (s + t)))) ^ 3
  congr 2
  --> ⊢ -‖x - A‖ ^ 2 / s + -‖x - B‖ ^ 2 / t = -‖A - B‖ ^ 2 / (s + t) + -‖x - mid s t A B‖ ^ 2 / (s * t / (s + t))
  · simp [ns3,mid]; field_simp; ring
  --> ⊢ √(π * s * (π * t)) = √(π * (s + t) * (π * (s * t / (s + t))))
  · congr 1; /-> ⊢ π * s * (π * t) = π * (s + t) * (π * (s * t / (s + t))) -/ field_simp
lemma gn_conv {s t:ℝ} (h:0<s) (k:0<t) (A B) : ∫x,gn s A x*gn t B x=gn (s+t) B A := by
  simp_rw [gn_mul h k]; /-> ⊢ ∫ (x : Space), gn (s + t) B A * gn (s * t / (s + t)) (mid s t A B) x = gn (s + t) B A -/ rw [integral_const_mul,gn_one (by positivity),mul_one]
lemma gn_int2 {s t:ℝ} (h:0<s) (k:0<t) (A B) : Integrable fun x=>gn s A x*gn t B x :=
  .of_integral_ne_zero (by rw [gn_conv h k]; /-> ⊢ gn (s + t) B A ≠ 0 -/ exact (gn_pos (by positivity) _ _).ne')
def Fh (s:ℝ) (A B:Space) := π*∫w in Ioi 0,gn (s+w) A B
lemma Fh_zero (A B) : Fh 0 A B=1/‖B-A‖ := by
  unfold Fh
  rw [←integral_comp_rpow_Ioi _ (p:= -2) (by norm_num),setIntegral_congr_fun measurableSet_Ioi (g:=fun t=>2/√π^3*exp (-‖B-A‖^2*t^2))]
  · rw [integral_const_mul,integral_gaussian_Ioi,sqrt_div pi_pos.le,sqrt_sq (norm_nonneg _)]
    field_simp; rw [sq_sqrt pi_pos.le]
  · intro t (h:0<t)
    norm_num [gn,rpow_neg h.le,sqrt_mul pi_pos.le,sqrt_sq h.le,abs_of_pos h]
    field_simp
lemma Fh_eq {s:ℝ} (h:0<s) (A B) : Fh s A B=FF s (‖B-A‖^2) := by
  have im : (fun t:ℝ=>s/t^2-s) '' Ioo 0 1=Ioi 0 := by
    ext w; constructor
    --> w : ℝ  ⊢ w ∈ (fun t => s / t ^ 2 - s) '' Ioo 0 1 → w ∈ Ioi 0
    · rintro ⟨t,⟨a,b⟩,rfl⟩
      --> t : ℝ;  a : 0 < t;  b : t < 1  ⊢ (fun t => s / t ^ 2 - s) t ∈ Ioi 0
      simp only [mem_Ioi,sub_pos]; rw [lt_div_iff₀ (by positivity)]
      --> ⊢ s * t ^ 2 < s
      exact mul_lt_of_lt_one_right h (by nlinarith)
    --> w : ℝ  ⊢ w ∈ Ioi 0 → w ∈ (fun t => s / t ^ 2 - s) '' Ioo 0 1
    · intro (k:0<w)
      --> k : 0 < w
      refine ⟨√(s/(s+w)),⟨by positivity,?_⟩,?_⟩
      --> ⊢ √(s / (s + w)) < 1
      · rw [sqrt_lt' one_pos,one_pow,div_lt_one] <;> linarith
      --> ⊢ (fun t => s / t ^ 2 - s) √(s / (s + w)) = w
      · dsimp only; rw [sq_sqrt (by positivity)]; field_simp; /-> ⊢ s + w - s = w -/ ring
  rw [FF,B0_eq]; unfold Fh boys
  rw [←im,integral_image_eq_integral_abs_deriv_smul measurableSet_Ioo (f':=fun t=> -(2*s/t^3)),intervalIntegral.integral_of_le zero_le_one,integral_Ioc_eq_integral_Ioo,←integral_const_mul,←integral_const_mul]
  --> ⊢ ∫ (a : ℝ) in Ioo 0 1, π * |(-(2 * s / a ^ 3))| • gn (s + (s / a ^ 2 - s)) A B = ∫ (a : ℝ) in Ioo 0 1, 2 / √π / √s * (a ^ (2 * 0) * rexp (-(‖B - A‖ ^ 2 / s) * a ^ 2)) ∂volume
  · refine setIntegral_congr_fun measurableSet_Ioo fun t ⟨a,b⟩=>?_
    --> t : ℝ;  x✝ : t ∈ Ioo 0 1;  a : 0 < t;  b : t < 1
    --> ⊢ π * |(-(2 * s / t ^ 3))| • gn (s + (s / t ^ 2 - s)) A B = 2 / √π / √s * (t ^ (2 * 0) * rexp (-(‖B - A‖ ^ 2 / s) * t ^ 2))
    simp only [gn,add_sub_cancel,abs_neg,smul_eq_mul,sqrt_mul pi_pos.le,sqrt_div h.le,sqrt_sq a.le,mul_zero,pow_zero]
    --> ⊢ π * (|2 * s / t ^ 3| * (rexp (-‖B - A‖ ^ 2 / (s / t ^ 2)) / (√π * (√s / t)) ^ 3)) = 2 / √π / √s * (1 * rexp (-(‖B - A‖ ^ 2 / s) * t ^ 2))
    rw [abs_of_pos (by positivity)]; field_simp; /-> ⊢ π * s = √π ^ 2 * √s ^ 2 -/ simp [h.le,pi_pos.le]
  --> ⊢ ∀ x ∈ Ioo 0 1, HasDerivWithinAt (fun t => s / t ^ 2 - s) (-(2 * s / x ^ 3)) (Ioo 0 1) x
  · intro t ⟨a,b⟩
    --> t : ℝ;  a : 0 < t;  b : t < 1
    --> ⊢ HasDerivWithinAt (fun t => s / t ^ 2 - s) (-(2 * s / t ^ 3)) (Ioo 0 1) t
    refine ((((hasDerivAt_const t s).div (hasDerivAt_pow 2 t) (by positivity)).sub_const s).congr_deriv ?_).hasDerivWithinAt
    --> ⊢ (0 * t ^ 2 - s * (↑2 * t ^ (2 - 1))) / (t ^ 2) ^ 2 = -(2 * s / t ^ 3)
    norm_num; /-> ⊢ -(s * (2 * t)) / (t ^ 2) ^ 2 = -(2 * s / t ^ 3) -/ field_simp
  --> ⊢ InjOn (fun t => s / t ^ 2 - s) (Ioo 0 1)
  · intro t ⟨a,_⟩ u ⟨b,_⟩ e
    --> t : ℝ;  a : 0 < t;  right✝¹ : t < 1;  u : ℝ;  b : 0 < u;  right✝ : u < 1
    --> e : (fun t => s / t ^ 2 - s) t = (fun t => s / t ^ 2 - s) u  ⊢ t = u
    simp only [sub_left_inj] at e; field_simp at e; /-> e : u ^ 2 = t ^ 2 -/ nlinarith
lemma FF_pos {s:ℝ} (h:0<s) (q) : 0<FF s q := by
  rw [FF,B0_eq]
  --> ⊢ 0 < 2 / √π / √s * boys 0 (q / s)
  refine mul_pos (by positivity) (intervalIntegral.intervalIntegral_pos_of_pos (Continuous.intervalIntegrable (by fun_prop) _ _) (by simp [exp_pos]) one_pos)
lemma FF_le {s r:ℝ} (h:0<s) (k:0<r) : FF s (r^2)≤1/r := by
  have : boys 0 (r^2/s)≤√(π/(r^2/s))/2 := by
    rw [←integral_gaussian_Ioi,boys,intervalIntegral.integral_of_le zero_le_one]
    --> ⊢ ∫ (x : ℝ) in Ioc 0 1, x ^ (2 * 0) * rexp (-(r ^ 2 / s) * x ^ 2) ∂volume ≤ ∫ (x : ℝ) in Ioi 0, rexp (-(r ^ 2 / s) * x ^ 2)
    simp only [mul_zero,pow_zero,one_mul]
    --> ⊢ ∫ (x : ℝ) in Ioc 0 1, rexp (-(r ^ 2 / s) * x ^ 2) ∂volume ≤ ∫ (x : ℝ) in Ioi 0, rexp (-(r ^ 2 / s) * x ^ 2)
    exact setIntegral_mono_set (integrable_exp_neg_mul_sq (by positivity)).integrableOn (.of_forall fun x=>(exp_pos _).le) Ioc_subset_Ioi_self.eventuallyLE
  rw [FF,B0_eq]; grw [this]
  --> ⊢ 2 / √π / √s * (√(π / (r ^ 2 / s)) / 2) ≤ 1 / r
  rw [sqrt_div pi_pos.le,sqrt_div (sq_nonneg _),sqrt_sq k.le]; apply le_of_eq; /-> ⊢ 2 / √π / √s * (√π / (r / √s) / 2) = 1 / r -/ field_simp
lemma Fh_conv {s t:ℝ} (h:0<s) (k:0≤t) (A B) : ∫x,gn s A x*Fh t B x=FF (s+t) (‖A-B‖^2) := by
  have p : 0<s+t := by positivity
  have e : ∀w∈Ioi (0:ℝ),∫x,gn s A x*gn (t+w) B x=gn (s+t+w) B A := fun w (hw:0<w)=>by rw [gn_conv h (by positivity),add_assoc]
  have i : IntegrableOn (fun w=>gn (s+t+w) B A) (Ioi 0) := Integrable.of_integral_ne_zero (right_ne_zero_of_mul (a:=π) (show Fh (s+t) B A≠0 by rw [Fh_eq p]; /-> ⊢ FF (s + t) (‖A - B‖ ^ 2) ≠ 0 -/ exact (FF_pos p _).ne'))
  rw [←Fh_eq p]; unfold Fh
  --> ⊢ ∫ (x : Space), gn s A x * (π * ∫ (w : ℝ) in Ioi 0, gn (t + w) B x) = π * ∫ (w : ℝ) in Ioi 0, gn (s + t + w) B A
  simp_rw [mul_left_comm _ π]; rw [integral_const_mul]; congr 1
  --> ⊢ ∫ (a : Space), gn s A a * ∫ (w : ℝ) in Ioi 0, gn (t + w) B a = ∫ (w : ℝ) in Ioi 0, gn (s + t + w) B A
  simp_rw [←integral_const_mul]
  --> ⊢ ∫ (a : Space), ∫ (a_1 : ℝ) in Ioi 0, gn s A a * gn (t + a_1) B a = ∫ (w : ℝ) in Ioi 0, gn (s + t + w) B A
  rw [integral_integral_swap]; /-> ⊢ ∫ (y : ℝ) in Ioi 0, ∫ (x : Space), gn s A x * gn (t + y) B x = ∫ (w : ℝ) in Ioi 0, gn (s + t + w) B A -/ exact setIntegral_congr_fun measurableSet_Ioi e
  --> ⊢ Integrable (Function.uncurry fun a a_1 => gn s A a * gn (t + a_1) B a) (volume.prod (volume.restrict (Ioi 0)))
  refine (integrable_prod_iff' (Measurable.aestronglyMeasurable (by unfold gn Function.uncurry; fun_prop))).2 ⟨?_,i.congr_fun (fun w (hw:0<w)=>?_) measurableSet_Ioi⟩
  --> ⊢ ∀ᵐ (y : ℝ) ∂volume.restrict (Ioi 0), Integrable (fun x => Function.uncurry (fun a a_1 => gn s A a * gn (t + a_1) B a) (x, y)) volume
  · filter_upwards [ae_restrict_mem measurableSet_Ioi] with w (hw:0<w)
    --> w : ℝ;  hw : 0 < w
    --> ⊢ Integrable (fun x => Function.uncurry (fun a a_1 => gn s A a * gn (t + a_1) B a) (x, w)) volume
    exact gn_int2 h (by positivity : 0<t+w) _ _
  --> w : ℝ;  hw : 0 < w
  --> ⊢ (fun w => gn (s + t + w) B A) w = ∫ (x : Space), ‖Function.uncurry (fun a a_1 => gn s A a * gn (t + a_1) B a) (x, w)‖
  · dsimp only; rw [←e w hw]; congr 1; ext x
    --> x : Space
    --> ⊢ gn s A x * gn (t + w) B x = ‖Function.uncurry (fun a a_1 => gn s A a * gn (t + a_1) B a) (x, w)‖
    exact (abs_of_pos (mul_pos (gn_pos h _ _) (gn_pos (by positivity) _ _))).symm
def HI {X:Type} [MeasureSpace X] (f:X→ℝ) (v:ℝ) := Integrable f ∧ ∫x,f x=v
section
variable {X:Type} [MeasureSpace X] {f g:X→ℝ} {a b:ℝ}
lemma HI.of (h:Integrable f) : HI f (∫x,f x) := ⟨h,rfl⟩
lemma HI.ne (h:∫x,f x=a) (k:0<a) : HI f a := ⟨.of_integral_ne_zero (h▸k.ne'),h⟩
lemma HI.add (h:HI f a) (k:HI g b) : HI (fun x=>f x+g x) (a+b) := ⟨h.1.add k.1,by rw [integral_add h.1 k.1,h.2,k.2]⟩
lemma HI.sub (h:HI f a) (k:HI g b) : HI (fun x=>f x-g x) (a-b) := ⟨h.1.sub k.1,by rw [integral_sub h.1 k.1,h.2,k.2]⟩
lemma HI.mul (h:HI f a) (c:ℝ) : HI (fun x=>c*f x) (c*a) := ⟨h.1.const_mul c,by rw [integral_const_mul,h.2]⟩
lemma HI.sum {ι:Type} (s:Finset ι) {f:ι→X→ℝ} {a:ι→ℝ} (h:∀i∈s,HI (f i) (a i)) : HI (fun x=>∑i∈s,f i x) (∑i∈s,a i) := …  -- left out, as it's much like another proof
lemma HI.cg (h:HI f a) (k:∀x,f x=g x) (l:a=b) : HI g b := by rwa [←funext k,←l]
lemma HI.le (h:HI f a) (k:HI g b) (l:∀x,f x≤g x) : a≤b := by rw [←h.2,←k.2]; exact integral_mono h.1 k.1 l
lemma HI.lea (h:HI f a) (k:HI g b) (l:∀ᵐx,f x≤g x) : a≤b := by rw [←h.2,←k.2]; exact integral_mono_ae h.1 k.1 l
lemma HI.nn (h:HI f a) (l:∀x,0≤f x) : 0≤a := by rw [←h.2]; exact integral_nonneg l
lemma HI.mp {Y:Type} [MeasureSpace Y] (h:HI f a) {e:Y≃ᵐX} (m:MeasurePreserving e) : HI (fun y=>f (e y)) a :=
  ⟨(m.integrable_comp_emb e.measurableEmbedding).2 h.1,(m.integral_comp' f).trans h.2⟩
end
macro "sc" : tactic => `(tactic| refine Finset.sum_congr rfl fun _ _=>?_)
lemma FF_psd {ι:Type} (S:Finset ι) (c s:ι→ℝ) (A:ι→Space) (h:∀i∈S,0<s i) : 0≤∑i∈S,∑j∈S,c i*c j*FF (s i+s j) (‖A i-A j‖^2) := by
  have H (i) (hi:i∈S) (j) (hj:j∈S) : HI (fun w=>π*(Ioi 0).indicator (fun w=>gn (s i+s j+w) (A j) (A i)) w) (FF (s i+s j) (‖A i-A j‖^2)) := by
    have p := add_pos (h i hi) (h j hj)
    --> p : 0 < s i + s j
    exact .ne (by rw [integral_const_mul,integral_indicator measurableSet_Ioi]; exact Fh_eq p _ _) (FF_pos p _)
  refine (HI.sum S fun i hi=>HI.sum S fun j hj=>(H i hi j hj).mul (c i*c j)).nn fun w=>?_
  --> w : ℝ
  --> ⊢ 0 ≤ ∑ i ∈ S, ∑ i_1 ∈ S, c i * c i_1 * (π * (Ioi 0).indicator (fun w => gn (s i + s i_1 + w) (A i_1) (A i)) w)
  by_cases k:0<w
  swap; /-> k : ¬0 < w -/ simp [k]
  --> k : 0 < w
  have p (i) (hi:i∈S) : 0<s i+w/2 := by linarith [h i hi]
  have := (HI.sum S fun i hi=>HI.sum S fun j hj=>HI.mul ⟨gn_int2 (p i hi) (p j hj) (A i) (A j),gn_conv (p i hi) (p j hj) _ _⟩ (c i*c j*π)).nn fun x=>by
    --> x : Space
    --> ⊢ 0 ≤ ∑ i ∈ S, ∑ i_1 ∈ S, c i * c i_1 * π * (gn (s i + w / 2) (A i) x * gn (s i_1 + w / 2) (A i_1) x)
    refine (mul_nonneg pi_pos.le (mul_self_nonneg (∑i∈S,c i*gn (s i+w/2) (A i) x))).trans_eq ?_
    --> ⊢ π * ((∑ i ∈ S, c i * gn (s i + w / 2) (A i) x) * ∑ i ∈ S, c i * gn (s i + w / 2) (A i) x) = …
    rw [Finset.sum_mul_sum]; simp only [Finset.mul_sum]; sc; sc; /-> x✝³ : ι;  x✝² : x✝³ ∈ S;  x✝¹ : ι;  x✝ : x✝¹ ∈ S  ⊢ π * (c x✝³ * gn (s x✝³ + w / 2) (A x✝³) x * (c x✝¹ * gn (s x✝¹ + w / 2) (A x✝¹) x)) = c x✝³ * c x✝¹ * π * (gn (s x✝³ + w / 2) (A x✝³) x * gn (s x✝¹ + w / 2) (A x✝¹) x) -/ ring
  --> this : 0 ≤ ∑ i ∈ S, ∑ i_1 ∈ S, c i * c i_1 * π * gn (s i + w / 2 + (s i_1 + w / 2)) (A i_1) (A i)
  refine this.trans_eq ?_
  --> ⊢ ∑ i ∈ S, ∑ i_1 ∈ S, c i * c i_1 * π * gn (s i + w / 2 + (s i_1 + w / 2)) (A i_1) (A i) = …
  sc; sc; simp [k]; /-> x✝³ : ι;  x✝² : x✝³ ∈ S;  x✝¹ : ι;  x✝ : x✝¹ ∈ S  ⊢ c x✝³ * c x✝¹ * π * gn (s x✝³ + w / 2 + (s x✝¹ + w / 2)) (A x✝¹) (A x✝³) = c x✝³ * c x✝¹ * (π * gn (s x✝³ + s x✝¹ + w) (A x✝¹) (A x✝³)) -/ ring_nf
lemma gn_coul {s:ℝ} (h:0<s) (A B) : HI (fun x=>gn s A x*(1/‖x-B‖)) (FF s (‖A-B‖^2)) :=
  .ne (by simpa [Fh_zero] using Fh_conv h le_rfl A B) (FF_pos h _)
lemma gn_eri {s t:ℝ} (h:0<s) (k:0<t) (A B) : HI (fun p:Space×Space=>gn s A p.1*(gn t B p.2*(1/‖p.2-p.1‖))) (FF (s+t) (‖A-B‖^2)) := by
  have a (x) := (gn_coul k B x).mul (gn s A x)
  --> a : ∀ (x : Space), HI (fun x_1 => gn s A x * (gn t B x_1 * (1 / ‖x_1 - x‖))) (gn s A x * FF t (‖B - x‖ ^ 2))
  have b : HI (fun x=>∫y,gn s A x*(gn t B y*(1/‖y-x‖))) (FF (s+t) (‖A-B‖^2)) :=
    (HI.ne (Fh_conv h k.le A B) (FF_pos (by positivity) _)).cg (fun x=>by rw [(a x).2,Fh_eq k,norm_sub_rev]) rfl
  have i : Integrable (fun p:Space×Space=>gn s A p.1*(gn t B p.2*(1/‖p.2-p.1‖))) (volume.prod volume) := by
    refine (integrable_prod_iff (Measurable.aestronglyMeasurable (by unfold gn; fun_prop))).2 ⟨.of_forall fun x=>(a x).1,?_⟩
    --> ⊢ Integrable (fun x => ∫ (y : Space), ‖gn s A (x, y).1 * (gn t B (x, y).2 * (1 / ‖(x, y).2 - (x, y).1‖))‖) volume
    simpa [abs_of_pos (gn_pos h _ _),abs_of_pos (gn_pos k _ _)] using b.1
  exact ⟨i,(integral_prod _ i).trans b.2⟩
lemma dom {X:Type} [TopologicalSpace X] {f g:X→ℝ} (h:Continuous f) (k:HasCompactSupport f) (c:Continuous g) (p:∀x,0<g x) : ∃C,∀x,‖f x/g x‖≤C :=
  (h.div c fun x=>(p x).ne').bounded_above_of_compact_support (k.mono fun x hx e=>hx (by simp [e]))
@[fun_prop] lemma gn_cd (s A) (n:ℕ∞) : ContDiff ℝ n (gn s A) := by
  have : ContDiff ℝ n fun x:Space=>‖x-A‖^2 := (contDiff_norm_sq ℝ).comp (by fun_prop)
  exact (this.neg.div_const s).exp.div_const _
@[fun_prop] lemma gn_c (s A) : Continuous (gn s A) := (gn_cd s A 0).continuous
lemma coul_int {f:Space→ℝ} (h:Continuous f) (k:HasCompactSupport f) (B) : Integrable fun x=>1/‖x-B‖*f x := by
  obtain ⟨C,c⟩:=dom h k (gn_c 1 0) (gn_pos one_pos 0)
  refine ((gn_coul one_pos 0 B).1.bdd_mul (h.measurable.div (gn_c 1 0).measurable).aestronglyMeasurable (.of_forall c)).congr (.of_forall fun x=>?_)
  have := gn_pos one_pos 0 x
  dsimp; field_simp
def pd (f:Space→ℝ) (k:Fin 3) (x:Space) := fderiv ℝ f x (EuclideanSpace.single k 1)
lemma csq {X:Type} [TopologicalSpace X] {f:X→ℝ} (k:HasCompactSupport f) : HasCompactSupport fun x=>f x^2 := k.comp_left (g:=fun t:ℝ=>t^2) (by simp)
lemma cml {X:Type} [TopologicalSpace X] {f v:X→ℝ} (k:HasCompactSupport f) : HasCompactSupport fun x=>v x*f x^2 := (csq k).mul_left
lemma pd_c {f} (h:ContDiff ℝ 1 f) (k) : Continuous (pd f k) := (h.continuous_fderiv one_ne_zero).clm_apply continuous_const
lemma pd_i {f} (h:ContDiff ℝ 1 f) (c:HasCompactSupport f) : Integrable fun x=>∑k,pd f k x^2 :=
  integrable_finset_sum _ fun k _=>((pd_c h k).pow 2).integrable_of_hasCompactSupport (csq (c.fderiv_apply ℝ _))
lemma lineD {X:Type} [NormedAddCommGroup X] [NormedSpace ℝ X] {f:X→ℝ} (h:Differentiable ℝ f) (x v) : HasDerivAt (fun t:ℝ=>f (x+t•v)) (fderiv ℝ f x v) 0 := (h x).hasFDerivAt.hasLineDerivAt v
lemma nsD (x A:Space) (k) : HasDerivAt (fun t:ℝ=>‖x+t•EuclideanSpace.single k 1-A‖^2) (2*(x k-A k)) 0 := by
  refine (((((hasDerivAt_id (0:ℝ)).smul_const (EuclideanSpace.single k (1:ℝ))).const_add x).sub_const A).norm_sq).congr_deriv ?_
  simp [EuclideanSpace.inner_single_right]
lemma pd_zero {f g:Space→ℝ} (k) (i:Integrable f) (j:Integrable g) (d:∀x,HasDerivAt (fun t:ℝ=>f (x+t•EuclideanSpace.single k 1)) (g x) 0) : HI g 0 := by
  have := integral_bilinear_hasLineDerivAt_right_eq_neg_left_of_integrable (μ:=volume) (B:=ContinuousLinearMap.mul ℝ ℝ) (f:=fun _:Space=>1) (f':=fun _=>0) (g:=f) (g':=g) (v:=EuclideanSpace.single k 1) (by simp) (by simpa) (by simpa) (by intros; exact hasDerivAt_const _ _) (by intros; /-> x✝ : Space;  a✝ : x✝ ∈ tsupport fun x => 1  ⊢ HasLineDerivAt ℝ f (g x✝) x✝ (EuclideanSpace.single k 1) -/ exact d _)
  --> this : ∫ (x : Space), ((ContinuousLinearMap.mul ℝ ℝ) 1) (g x) = -∫ (x : Space), ((ContinuousLinearMap.mul ℝ ℝ) 0) (f x)
  exact ⟨j,by simpa using this⟩
lemma hardy {f} (h:ContDiff ℝ 1 f) (c:HasCompactSupport f) (A) {d:ℝ} (p:0<d) : ∃v,HI (fun x=>1/(4*(‖x-A‖^2+d))*f x^2) v ∧ v≤∫x,∑k,pd f k x^2 := by
  have cf:=h.continuous
  --> cf : Continuous f
  have cp:=pd_c h
  --> cp : ∀ (k : Fin 3), Continuous (pd f k)
  have I {g:Space→ℝ} (a:Continuous g) (b:∀x,f x=0 → g x=0) : Integrable g := a.integrable_of_hasCompactSupport (c.mono fun x hx e=>hx (b x e))
  have z (k:Fin 3) : HI (fun x=>((f x^2+2*(x k-A k)*f x*pd f k x)*(‖x-A‖^2+d)-2*(x k-A k)^2*f x^2)/(‖x-A‖^2+d)^2) 0 := by
    refine pd_zero (f:=fun x=>(x k-A k)*f x^2/(‖x-A‖^2+d)) k (I (by fun_prop (disch:=intros;positivity)) (by simp +contextual)) (I (by fun_prop (disch:=intros;positivity)) (by simp +contextual)) fun x=>?_
    --> x : Space
    --> ⊢ HasDerivAt (fun t => ((x + t • EuclideanSpace.single k 1).ofLp k - A.ofLp k) * f (x + t • EuclideanSpace.single k 1) ^ 2 / (‖x + t • EuclideanSpace.single k 1 - A‖ ^ 2 + d)) (… / (‖x - A‖ ^ 2 + d) ^ 2) 0
    have a : HasDerivAt (fun t:ℝ=>(x+t•EuclideanSpace.single k 1 : Space) k-A k) 1 0 := by exact (((hasDerivAt_id' (0:ℝ)).const_add (x k)).sub_const (A k)).congr_of_eventuallyEq (.of_forall fun t=>by simp)
    refine ((a.fun_mul ((lineD (h.differentiable one_ne_zero) x (EuclideanSpace.single k 1)).fun_pow 2)).fun_div ((nsD x A k).add_const d) (by positivity)).congr_deriv ?_
    simp [pd]; /-> ⊢ ((f x ^ 2 + (x.ofLp k - A.ofLp k) * (2 * f x * (fderiv ℝ f x) (EuclideanSpace.single k 1))) * (‖x - A‖ ^ 2 + d) - (x.ofLp k - A.ofLp k) * f x ^ 2 * (2 * (x.ofLp k - A.ofLp k))) / (‖x - A‖ ^ 2 + d) ^ 2 = ((f x ^ 2 + 2 * (x.ofLp k - A.ofLp k) * f x * (fderiv ℝ f x) (EuclideanSpace.single k 1)) * (‖x - A‖ ^ 2 + d) - …) / (‖x - A‖ ^ 2 + d) ^ 2 -/ ring
  have i := HI.of (I (g:=fun x=>1/(4*(‖x-A‖^2+d))*f x^2) (by fun_prop (disch:=intros;positivity)) (by simp +contextual))
  --> i : HI (fun x => 1 / (4 * (‖x - A‖ ^ 2 + d)) * f x ^ 2) (∫ (x : Space), 1 / (4 * (‖x - A‖ ^ 2 + d)) * f x ^ 2)
  refine ⟨_,i,(i.le ((HI.of (pd_i h c)).add ((HI.sum .univ fun k _=>z k).mul (1/2))) fun x=>?_).trans (by simp)⟩
  --> x : Space
  --> ⊢ … ≤ ∑ k, pd f k x ^ 2 + 1 / 2 * ∑ i, ((f x ^ 2 + 2 * (x.ofLp i - A.ofLp i) * f x * pd f i x) * (‖x - A‖ ^ 2 + d) - 2 * (x.ofLp i - A.ofLp i) ^ 2 * f x ^ 2) / (‖x - A‖ ^ 2 + d) ^ 2
  have : 0≤∑k,(pd f k x+(x k-A k)*f x/(2*(‖x-A‖^2+d)))^2+5/4*d*f x^2/(‖x-A‖^2+d)^2 := by positivity
  refine sub_nonneg.1 (this.trans_eq ?_)
  --> ⊢ ∑ k, (pd f k x + (x.ofLp k - A.ofLp k) * f x / (2 * (‖x - A‖ ^ 2 + d))) ^ 2 + 5 / 4 * d * f x ^ 2 / (‖x - A‖ ^ 2 + d) ^ 2 = … - 1 / (4 * (‖x - A‖ ^ 2 + d)) * f x ^ 2
  simp only [Fin.sum_univ_three]; field_simp; simp only [ns3,PiLp.sub_apply]; ring
def cap (r:ℝ) : ℝ := 1/max r 0.000002
@[fun_prop] lemma cap_c : Continuous cap := by unfold cap; /-> ⊢ Continuous fun r => 1 / max r 2e-6 -/ fun_prop (disch:=intros;/-> x✝ : ℝ  ⊢ max x✝ 2e-6 ≠ 0 -/ positivity)
lemma hardy2 {f} (h:ContDiff ℝ 1 f) (c:HasCompactSupport f) (A:Space) : ∫x,1/‖x-A‖*f x^2 ≤ (∫x,cap ‖x-A‖*f x^2)+0.000002*∫x,∑k,pd f k x^2 := by
  have cf:=h.continuous
  --> cf : Continuous f
  have i := coul_int (f:=fun x=>f x^2) (by fun_prop) (csq c) A
  --> i : Integrable (fun x => 1 / ‖x - A‖ * f x ^ 2) volume
  have ne : ∀ᵐx:Space,0<‖x-A‖ := by filter_upwards [volume.ae_ne A] with x hx; /-> x : Space;  hx : x ≠ A -/ simpa [sub_eq_zero]
  have T : ContinuousAt (fun d:ℝ=>∫x,1/√(‖x-A‖^2+d^2)*f x^2) 0 := by
    refine continuousAt_of_dominated (.of_forall fun d=>Measurable.aestronglyMeasurable (by fun_prop)) (.of_forall fun d=>ne.mono fun x hx=>?_) i (ne.mono fun x hx=>by fun_prop (disch:=positivity))
    --> d : ℝ;  x : Space;  hx : 0 < ‖x - A‖
    --> ⊢ ‖1 / √(‖x - A‖ ^ 2 + d ^ 2) * f x ^ 2‖ ≤ 1 / ‖x - A‖ * f x ^ 2
    rw [norm_of_nonneg (by positivity)]; gcongr; /-> ⊢ ‖x - A‖ ≤ √(‖x - A‖ ^ 2 + d ^ 2) -/ exact le_sqrt_of_sq_le (by nlinarith)
  have T2 := (T.continuousWithinAt (s:=Ioi 0)).tendsto
  --> T2 : Filter.Tendsto (fun d => ∫ (x : Space), 1 / √(‖x - A‖ ^ 2 + d ^ 2) * f x ^ 2) (nhdsWithin 0 (Ioi 0)) (nhds (∫ (x : Space), 1 / √(‖x - A‖ ^ 2 + 0 ^ 2) * f x ^ 2))
  simp only [zero_pow two_ne_zero,add_zero,sqrt_sq (norm_nonneg _)] at T2
  --> T2 : Filter.Tendsto … (nhdsWithin 0 (Ioi 0)) (nhds (∫ (x : Space), 1 / ‖x - A‖ * f x ^ 2))
  refine le_of_tendsto T2 (eventually_nhdsWithin_of_forall fun d (p:0<d)=>?_)
  --> d : ℝ;  p : 0 < d  ⊢ ∫ (x : Space), 1 / √(‖x - A‖ ^ 2 + d ^ 2) * f x ^ 2 ≤ …
  obtain ⟨v,a,b⟩:=hardy h c A (pow_pos p 2)
  --> v : ℝ;  a : HI (fun x => 1 / (4 * (‖x - A‖ ^ 2 + d ^ 2)) * f x ^ 2) v
  --> b : v ≤ ∫ (x : Space), ∑ k, pd f k x ^ 2
  have j := (HI.of (Continuous.integrable_of_hasCompactSupport (f:=fun x=>cap ‖x-A‖*f x^2) (by fun_prop) (cml c))).add (a.mul 0.000002)
  --> j : HI (fun x => cap ‖x - A‖ * f x ^ 2 + 2e-6 * (1 / (4 * (‖x - A‖ ^ 2 + d ^ 2)) * f x ^ 2)) ((∫ (x : Space), cap ‖x - A‖ * f x ^ 2) + 2e-6 * v)
  grw [←b]; rw [←j.2]
  --> ⊢ … ≤ ∫ (x : Space), (fun x => cap ‖x - A‖ * f x ^ 2 + 2e-6 * (1 / (4 * (‖x - A‖ ^ 2 + d ^ 2)) * f x ^ 2)) x
  refine integral_mono_of_nonneg (.of_forall fun x=>by dsimp; positivity) j.1 (.of_forall fun x=>?_)
  --> x : Space  ⊢ (fun x => …) x ≤ …
  dsimp only; rw [←mul_assoc,←add_mul]; gcongr ?_*_
  --> ⊢ 1 / √(‖x - A‖ ^ 2 + d ^ 2) ≤ cap ‖x - A‖ + 2e-6 * (1 / (4 * (‖x - A‖ ^ 2 + d ^ 2)))
  have l : ‖x-A‖≤√(‖x-A‖^2+d^2) := le_sqrt_of_sq_le (by nlinarith)
  have q : 0<√(‖x-A‖^2+d^2) := by positivity
  conv_rhs => rw [←sq_sqrt (by positivity : 0≤‖x-A‖^2+d^2)]
  --> ⊢ 1 / √(‖x - A‖ ^ 2 + d ^ 2) ≤ cap ‖x - A‖ + 2e-6 * (1 / (4 * √(‖x - A‖ ^ 2 + d ^ 2) ^ 2))
  generalize √(‖x-A‖^2+d^2)=r at *
  --> r : ℝ;  l : ‖x - A‖ ≤ r;  q : 0 < r  ⊢ 1 / r ≤ cap ‖x - A‖ + 2e-6 * (1 / (4 * r ^ 2))
  unfold cap
  --> ⊢ 1 / r ≤ 1 / max ‖x - A‖ 2e-6 + 2e-6 * (1 / (4 * r ^ 2))
  rcases le_total ‖x-A‖ 0.000002 with k|k
  --> k : ‖x - A‖ ≤ 2e-6
  · rw [max_eq_right k]; field_simp; /-> ⊢ r * 2e-6 * 4 ≤ r ^ 2 * 4 + 2e-6 ^ 2 -/ nlinarith [sq_nonneg (r-0.000001)]
  --> k : 2e-6 ≤ ‖x - A‖
  · rw [max_eq_left k]; /-> ⊢ 1 / r ≤ 1 / ‖x - A‖ + 2e-6 * (1 / (4 * r ^ 2)) -/ exact le_add_of_le_of_nonneg (one_div_le_one_div_of_le (by linarith) l) (by positivity)
end
noncomputable section
open Real Set intervalIntegral
@[fun_prop] lemma cpar {X:Type} [TopologicalSpace X] {f:X→ℝ→ℝ} (h:Continuous fun p:X×ℝ=>f p.1 p.2) (a b:ℝ) : Continuous fun x=>∫t in a..b,f x t := continuous_parametric_intervalIntegral_of_continuous' h a b
section
variable {f g:ℝ→ℝ} {a b:ℝ}
lemma iadd (h:Continuous f) (k:Continuous g) : ∫x in a..b,f x+g x=(∫x in a..b,f x)+∫x in a..b,g x := intervalIntegral.integral_add (h.intervalIntegrable _ _) (k.intervalIntegrable _ _)
lemma isub (h:Continuous f) (k:Continuous g) : ∫x in a..b,f x-g x=(∫x in a..b,f x)-∫x in a..b,g x := intervalIntegral.integral_sub (h.intervalIntegrable _ _) (k.intervalIntegrable _ _)
lemma imono (p:a<b) (l:∀x∈Icc a b,f x≤g x) (h:Continuous f:=by fun_prop) (k:Continuous g:=by fun_prop) : ∫x in a..b,f x≤∫x in a..b,g x := integral_mono_on p.le (h.intervalIntegrable _ _) (k.intervalIntegrable _ _) l
macro "il" l:(Lean.Parser.Tactic.location)? : tactic => `(tactic| simp (disch:=with_unfolding_all fun_prop) only [iadd,isub,intervalIntegral.integral_const_mul,intervalIntegral.integral_mul_const,intervalIntegral.integral_div,↓intervalIntegral.integral_const,smul_eq_mul] $[$l]?)
lemma ivar (h:Continuous f) (m:ℝ) : ∫x in a..b,(f x-m)^2=(∫x in a..b,f x^2)-2*(∫x in a..b,f x)*m+(b-a)*m^2 := by
  simp only [sub_sq]; /-> ⊢ ∫ (x : ℝ) in a..b, f x ^ 2 - 2 * f x * m + m ^ 2 = … -/ il
lemma jens (p:a<b) (h:Continuous f) : (∫x in a..b,f x)^2/(b-a)≤∫x in a..b,f x^2 := by
  have q:=sub_pos.2 p
  --> q : 0 < b - a
  have : 0≤∫x in a..b,(f x-(∫x in a..b,f x)/(b-a))^2 := intervalIntegral.integral_nonneg p.le fun _ _=>sq_nonneg _
  rw [ivar h] at this
  --> this : 0 ≤ (∫ (x : ℝ) in a..b, f x ^ 2) - (2 * ∫ (x : ℝ) in a..b, f x) * ((∫ (x : ℝ) in a..b, f x) / (b - a)) + (b - a) * ((∫ (x : ℝ) in a..b, f x) / (b - a)) ^ 2
  exact sub_nonneg.1 (this.trans_eq (by field_simp; /-> ⊢ (∫ (x : ℝ) in a..b, f x ^ 2) * (b - a) - 2 * (∫ (x : ℝ) in a..b, f x) ^ 2 + (∫ (x : ℝ) in a..b, f x) ^ 2 = (∫ (x : ℝ) in a..b, f x ^ 2) * (b - a) - (∫ (x : ℝ) in a..b, f x) ^ 2 -/ ring))
lemma ibp (d:∀x,HasDerivAt f (g x) x) (h:Continuous f) (k:Continuous g) (c:ℝ) : ∫x in a..b,(x-c)*g x=(b-c)*f b-(a-c)*f a-∫x in a..b,f x := by
  simpa using intervalIntegral.integral_mul_deriv_eq_deriv_mul (a:=a) (b:=b) (fun x _=>(hasDerivAt_id' x).sub_const c) (fun x _=>d x) (by simp) (k.intervalIntegrable _ _)
lemma poin (p:a<b) (d:∀x,HasDerivAt f (g x) x) (h:Continuous f) (k:Continuous g) : (∫x in a..b,f x^2)-(∫x in a..b,f x)^2/(b-a)≤∫x in a..b,b*((x-a)*g x^2)/2-x*((x-a)*g x^2)/2 := by
  have D (u:ℝ→ℝ) (c:Continuous u) (t) : HasDerivAt (fun t=>∫x in a..t,u x) (u t) t := (c.integral_hasStrictDerivAt a t).hasDerivAt
  have D1 (t) := ((((hasDerivAt_id' t).fun_mul (D (fun x=>(x-a)*g x^2) (by fun_prop) t)).div_const 2).fun_sub ((D (fun x=>x*((x-a)*g x^2)) (by fun_prop) t).div_const 2)).fun_sub (D (fun x=>f x^2) (by fun_prop) t)
  --> D1 : ∀ (t : ℝ), HasDerivAt (fun i => (i * ∫ (x : ℝ) in a..i, (x - a) * g x ^ 2) / 2 - (∫ (x : ℝ) in a..i, x * ((x - a) * g x ^ 2)) / 2 - ∫ (x : ℝ) in a..i, f x ^ 2) (((1 * ∫ (x : ℝ) in a..t, (x - a) * g x ^ 2) + t * ((t - a) * g t ^ 2)) / 2 - t * ((t - a) * g t ^ 2) / 2 - f t ^ 2) t
  have D2 (t) (n:t≠a) := ((D f h t).fun_pow 2).fun_div ((hasDerivAt_id' t).sub_const a) (sub_ne_zero.2 n)
  --> D2 : ∀ (t : ℝ), t ≠ a → HasDerivAt (fun y => (∫ (x : ℝ) in a..y, f x) ^ 2 / (y - a)) ((↑2 * (∫ (x : ℝ) in a..t, f x) ^ (2 - 1) * f t * (t - a) - (∫ (x : ℝ) in a..t, f x) ^ 2 * 1) / (t - a) ^ 2) t
  have C (t) : ContinuousAt (fun t=>(∫x in a..t,f x)^2/(t-a)) t := by
    by_cases n:t=a
    swap; /-> n : ¬t = a -/ exact (D2 t n).continuousAt
    --> n : t = a
    rw [n]
    --> ⊢ ContinuousAt (fun t => (∫ (x : ℝ) in a..t, f x) ^ 2 / (t - a)) a
    refine ((D f h a).continuousAt.mul (continuousAt_dslope_same.2 (D f h a).differentiableAt)).congr (.of_forall fun t=>?_)
    --> n : t✝ = a
    --> ⊢ ((fun t => ∫ (x : ℝ) in a..t, f x) * dslope (fun t => ∫ (x : ℝ) in a..t, f x) a) t = … t
    by_cases n:t=a
    --> n : t = a
    · simp [n]
    --> n : ¬t = a
    · simp [dslope_of_ne _ n,slope_def_field]; /-> ⊢ (∫ (x : ℝ) in a..t, f x) * ((∫ (x : ℝ) in a..t, f x) / (t - a)) = (∫ (x : ℝ) in a..t, f x) ^ 2 / (t - a) -/ ring
  obtain ⟨t,⟨u,_⟩,e⟩:=exists_hasDerivAt_eq_slope _ _ p (fun t _=>((D1 t).continuousAt.add (C t)).continuousWithinAt) (fun t ht=>(D1 t).add (D2 t ht.1.ne'))
  --> t : ℝ;  u : a < t;  right✝ : t < b
  have q:=sub_pos.2 u
  --> q : 0 < t - a
  obtain ⟨c,hc⟩ : ∃c,∫x in a..t,f x=(t-a)*f t-c*(t-a)^2/2 := ⟨2*((t-a)*f t-∫x in a..t,f x)/(t-a)^2,by field_simp; /-> ⊢ ∫ (x : ℝ) in a..t, f x = (t - a) * f t - ((t - a) * f t - ∫ (x : ℝ) in a..t, f x) -/ ring⟩
  have l := imono u (f:=fun x=>2*c*((x-a)*g x)-c^2*(x-a)) (g:=fun x=>(x-a)*g x^2) fun x hx=>by nlinarith [mul_nonneg (sub_nonneg.2 hx.1) (sq_nonneg (g x-c))]
  --> l : ∫ (x : ℝ) in a..t, 2 * c * ((x - a) * g x) - c ^ 2 * (x - a) ≤ ∫ (x : ℝ) in a..t, (x - a) * g x ^ 2
  il at l
  --> l : (2 * c * ∫ (x : ℝ) in a..t, (x - a) * g x) - c ^ 2 * ((∫ (x : ℝ) in a..t, x) - (t - a) * a) ≤ …
  rw [ibp d h k,integral_id,hc] at l
  --> l : 2 * c * ((t - a) * f t - (a - a) * f a - ((t - a) * f t - c * (t - a) ^ 2 / 2)) - c ^ 2 * ((t ^ 2 - a ^ 2) / 2 - (t - a) * a) ≤ …
  have := (le_div_iff₀ (sub_pos.2 p)).1 (le_of_le_of_eq (a:=0) (by rw [hc]; norm_num; field_simp; nlinarith) e)
  --> this : 0 * (b - a) ≤ ((fun i => (i * ∫ (x : ℝ) in a..i, (x - a) * g x ^ 2) / 2 - (∫ (x : ℝ) in a..i, x * ((x - a) * g x ^ 2)) / 2 - ∫ (x : ℝ) in a..i, f x ^ 2) + fun t => (∫ (x : ℝ) in a..t, f x) ^ 2 / (t - a)) b - ((fun i => (i * ∫ (x : ℝ) in a..i, (x - a) * g x ^ 2) / 2 - (∫ (x : ℝ) in a..i, x * ((x - a) * g x ^ 2)) / 2 - ∫ (x : ℝ) in a..i, f x ^ 2) + fun t => (∫ (x : ℝ) in a..t, f x) ^ 2 / (t - a)) a
  il; simp at this; /-> this : 0 ≤ ((b * ∫ (x : ℝ) in a..b, (x - a) * g x ^ 2) / 2 - (∫ (x : ℝ) in a..b, x * ((x - a) * g x ^ 2)) / 2 - ∫ (x : ℝ) in a..b, f x ^ 2) + (∫ (x : ℝ) in a..b, f x) ^ 2 / (b - a)  ⊢ … ≤ (b * ∫ (x : ℝ) in a..b, (x - a) * g x ^ 2) / 2 - (∫ (x : ℝ) in a..b, x * ((x - a) * g x ^ 2)) / 2 -/ linarith
end
def Good (a b ka kb C:ℝ) (f e:ℝ→ℝ) := (∫x in a..b,f x^2)-(∫x in a..b,f x)^2/(b-a)≤C*∫x in a..b,e x ∧
  ∀s t:ℝ,2*s*ka*((∫x in a..b,f x)/(b-a)-f a)+2*t*kb*((∫x in a..b,f x)/(b-a)-f b)-(s^2*ka+t^2*kb)*(b-a)/2≤∫x in a..b,e x
lemma good {a b ka kb C:ℝ} {f g e:ℝ→ℝ} (p:a<b) (d:∀x,HasDerivAt f (g x) x) (k:Continuous g) (ce:Continuous e) (ha:0≤ka) (hb:0≤kb) (hC:0≤C) (w:ℝ→ℝ) (hw:∀x,ka*(b-x)+kb*(x-a)=w x*(b-a))
    (l:∀x∈Icc a b,w x*g x^2≤e x ∧ (x-a)*(b-x)/2≤C*w x) : Good a b ka kb C f e := by
  have h : Continuous f := continuous_iff_continuousAt.2 fun x=>(d x).continuousAt
  have q:=sub_pos.2 p
  --> q : 0 < b - a
  constructor
  --> ⊢ (∫ (x : ℝ) in a..b, f x ^ 2) - (∫ (x : ℝ) in a..b, f x) ^ 2 / (b - a) ≤ C * ∫ (x : ℝ) in a..b, e x
  · rw [←intervalIntegral.integral_const_mul]
    --> ⊢ (∫ (x : ℝ) in a..b, f x ^ 2) - (∫ (x : ℝ) in a..b, f x) ^ 2 / (b - a) ≤ ∫ (x : ℝ) in a..b, C * e x
    exact (poin p d h k).trans (imono p fun x hx=>by linear_combination C*(l x hx).1+g x^2*(l x hx).2)
  --> ⊢ ∀ (s t : ℝ), 2 * s * ka * ((∫ (x : ℝ) in a..b, f x) / (b - a) - f a) + 2 * t * kb * ((∫ (x : ℝ) in a..b, f x) / (b - a) - f b) - (s ^ 2 * ka + t ^ 2 * kb) * (b - a) / 2 ≤ ∫ (x : ℝ) in a..b, e x
  intro s t
  --> s t : ℝ
  have m := imono p (f:=fun x=> -2*s*ka*((x-b)*g x)-2*t*kb*((x-a)*g x)-s^2*ka*(-1)*(x-b)-t^2*kb*(x-a)) (g:=fun x=>(b-a)*e x) fun x hx=>by
    --> x : ℝ;  hx : x ∈ Icc a b
    --> ⊢ -2 * s * ka * ((x - b) * g x) - 2 * t * kb * ((x - a) * g x) - s ^ 2 * ka * -1 * (x - b) - t ^ 2 * kb * (x - a) ≤ (b - a) * e x
    have u:=sub_nonneg.2 hx.1
    --> u : 0 ≤ x - a
    have v:=sub_nonneg.2 hx.2
    --> v : 0 ≤ b - x
    have : 0≤ka*(b-x)*(g x-s)^2+kb*(x-a)*(g x+t)^2 := by positivity
    linear_combination this+(b-a)*(l x hx).1+g x^2*hw x
  --> m : ∫ (x : ℝ) in a..b, -2 * s * ka * ((x - b) * g x) - 2 * t * kb * ((x - a) * g x) - s ^ 2 * ka * -1 * (x - b) - t ^ 2 * kb * (x - a) ≤ ∫ (x : ℝ) in a..b, (b - a) * e x
  il at m
  --> m : ((-2 * s * ka * ∫ (x : ℝ) in a..b, (x - b) * g x) - 2 * t * kb * ∫ (x : ℝ) in a..b, (x - a) * g x) - s ^ 2 * ka * -1 * ((∫ (x : ℝ) in a..b, x) - (b - a) * b) - t ^ 2 * kb * ((∫ (x : ℝ) in a..b, x) - (b - a) * a) ≤ (b - a) * ∫ (x : ℝ) in a..b, e x
  rw [ibp d h k,ibp d h k,integral_id] at m
  --> m : -2 * s * ka * ((b - b) * f b - (a - b) * f a - ∫ (x : ℝ) in a..b, f x) - 2 * t * kb * ((b - a) * f b - (a - a) * f a - ∫ (x : ℝ) in a..b, f x) - s ^ 2 * ka * -1 * ((b ^ 2 - a ^ 2) / 2 - (b - a) * b) - t ^ 2 * kb * ((b ^ 2 - a ^ 2) / 2 - (b - a) * a) ≤ (b - a) * ∫ (x : ℝ) in a..b, e x
  refine le_of_mul_le_mul_left (le_of_eq_of_le ?_ m) q
  --> ⊢ (b - a) * (… - …) = -2 * s * ka * ((b - b) * f b - (a - b) * f a - ∫ (x : ℝ) in a..b, f x) - 2 * t * kb * ((b - a) * f b - (a - a) * f a - ∫ (x : ℝ) in a..b, f x) - s ^ 2 * ka * -1 * ((b ^ 2 - a ^ 2) / 2 - (b - a) * b) - t ^ 2 * kb * ((b ^ 2 - a ^ 2) / 2 - (b - a) * a)
  field_simp; /-> ⊢ 2 ^ 2 * (s * ka * ((∫ (x : ℝ) in a..b, f x) - (b - a) * f a) + t * kb * ((∫ (x : ℝ) in a..b, f x) - (b - a) * f b)) - (b - a) ^ 2 * (s ^ 2 * ka + t ^ 2 * kb) = 2 ^ 2 * (-(s * ka * (b * f b * (1 - 1) - f a * (a - b) - ∫ (x : ℝ) in a..b, f x)) - t * kb * ((b - a) * f b - a * f a * (1 - 1) - ∫ (x : ℝ) in a..b, f x)) - -(s ^ 2 * ka * (b ^ 2 - a ^ 2 - b * (b - a) * 2)) - t ^ 2 * kb * (b ^ 2 - a ^ 2 - a * (b - a) * 2) -/ ring
lemma goodU {a b:ℝ} {f g:ℝ→ℝ} (ha:0≤a) (p:a<b) (d:∀x,HasDerivAt f (g x) x) (k:Continuous g) : Good a b (4*a) (4*b) ((√b-√a)^2/8) (fun x=>f √x) (fun x=>g √x^2) := by
  have h : Continuous f := continuous_iff_continuousAt.2 fun x=>(d x).continuousAt
  have c : IsClosed {t:ℝ|Good a b (4*a) (4*b) ((√b-√a)^2/8) (fun x=>f √√(x^2+t)) (fun x=>g √√(x^2+t)^2)} := by
    simp only [Good,setOf_and,setOf_forall]
    exact (isClosed_le (by fun_prop) (by fun_prop)).inter (isClosed_iInter fun s=>isClosed_iInter fun t=>isClosed_le (by fun_prop) (by fun_prop))
  have := c.closure_subset_iff (s:=Ioi 0) |>.2 (fun t (ht:0<t)=>by
    --> t : ℝ;  ht : 0 < t
    --> ⊢ t ∈ {t | Good a b (4 * a) (4 * b) ((√b - √a) ^ 2 / 8) (fun x => f √√(x ^ 2 + t)) fun x => g √√(x ^ 2 + t) ^ 2}
    refine good (g:=fun x=>g √√(x^2+t)*(2*x/(2*√(x^2+t))/(2*√√(x^2+t)))) p (fun x=>?_) (by fun_prop (disch:=intros;positivity)) (by fun_prop) (by linarith) (by linarith) (by positivity) (fun x=>4*x) (fun x=>by ring) fun x hx=>⟨?_,?_⟩
    --> x : ℝ
    --> ⊢ HasDerivAt (fun x => f √√(x ^ 2 + t)) (g √√(x ^ 2 + t) * (2 * x / (2 * √(x ^ 2 + t)) / (2 * √√(x ^ 2 + t)))) x
    · exact ((d _).comp x ((((hasDerivAt_pow 2 x).add_const t).sqrt (by positivity)).sqrt (by positivity))).congr_deriv (by simp)
    --> x : ℝ;  hx : x ∈ Icc a b
    --> ⊢ 4 * x * (g √√(x ^ 2 + t) * (2 * x / (2 * √(x ^ 2 + t)) / (2 * √√(x ^ 2 + t)))) ^ 2 ≤ g √√(x ^ 2 + t) ^ 2
    · have l : x≤√(x^2+t) := le_sqrt_of_sq_le (by linarith)
      have r : 0<√(x^2+t) := by positivity
      generalize √(x^2+t)=y at *
      --> y : ℝ;  l : x ≤ y;  r : 0 < y  ⊢ 4 * x * (g √y * (2 * x / (2 * y) / (2 * √y))) ^ 2 ≤ g √y ^ 2
      have := pow_le_pow_left₀ (ha.trans hx.1) l 3
      --> this : x ^ 3 ≤ y ^ 3
      simp only [mul_pow,div_pow,sq_sqrt r.le]; field_simp
      --> ⊢ 4 * x ^ 3 * g √y ^ 2 ≤ g √y ^ 2 * 2 ^ 2 * y ^ 3
      nlinarith [mul_le_mul_of_nonneg_left this (sq_nonneg (g √y))]
    --> x : ℝ;  hx : x ∈ Icc a b  ⊢ (x - a) * (b - x) / 2 ≤ (√b - √a) ^ 2 / 8 * (4 * x)
    · have e (u v:ℝ) : (x-u^2)*(v^2-x)/2≤(v-u)^2/8*(4*x) := by nlinarith [sq_nonneg (x-u*v)]
      simpa only [sq_sqrt ha,sq_sqrt (ha.trans p.le)] using e √a √b) (show (0:ℝ)∈_ by simp)
  --> this : 0 ∈ {t | Good a b (4 * a) (4 * b) ((√b - √a) ^ 2 / 8) (fun x => f √√(x ^ 2 + t)) fun x => g √√(x ^ 2 + t) ^ 2}
  have e (u:ℝ→ℝ) : ∫x in a..b,u √(x^2)=∫x in a..b,u x := integral_congr fun x hx=>by rw [uIcc_of_le p.le] at hx; /-> u : ℝ → ℝ;  x : ℝ;  hx : x ∈ Icc a b  ⊢ u √(x ^ 2) = u x -/ simp [sqrt_sq (ha.trans hx.1)]
  simpa only [Good,mem_setOf_eq,add_zero,sqrt_sq ha,sqrt_sq (ha.trans p.le),e (fun x=>f √x),e (fun x=>f √x^2),e (fun x=>g √x^2)] using this
def II (a b c d:ℝ) (f:ℝ×ℝ→ℝ) := ∫z in c..d,∫u in a..b,f (u,z)
section
variable {a b c d:ℝ} {f g e:ℝ×ℝ→ℝ}
lemma Iswap (p:a<b) (q:c<d) (h:Continuous f) : II c d a b (fun x=>f (x.2,x.1))=II a b c d f := by
  simp only [II,integral_of_le p.le,integral_of_le q.le]
  --> ⊢ ∫ (z : ℝ) in Ioc a b, ∫ (u : ℝ) in Ioc c d, f (z, u) ∂volume ∂volume = ∫ (z : ℝ) in Ioc c d, ∫ (u : ℝ) in Ioc a b, f (u, z) ∂volume ∂volume
  apply MeasureTheory.integral_integral_swap
  --> ⊢ Integrable (Function.uncurry fun x y => f (x, y)) ((volume.restrict (Ioc a b)).prod (volume.restrict (Ioc c d)))
  rw [MeasureTheory.Measure.prod_restrict]
  --> ⊢ Integrable (Function.uncurry fun x y => f (x, y)) ((volume.prod volume).restrict (Ioc a b ×ˢ Ioc c d))
  exact (h.continuousOn.integrableOn_compact (isCompact_Icc.prod isCompact_Icc)).mono_set (prod_mono Ioc_subset_Icc_self Ioc_subset_Icc_self)
lemma Imono (p:a<b) (q:c<d) (l:∀u∈Icc a b,∀z∈Icc c d,f (u,z)≤g (u,z)) (h:Continuous f:=by fun_prop) (k:Continuous g:=by fun_prop) : II a b c d f≤II a b c d g :=
  imono q fun z hz=>imono p fun u hu=>l u hu z hz
lemma Ijens (p:a<b) (q:c<d) (h:Continuous f) : II a b c d f^2/(d-c)/(b-a)≤II a b c d fun x=>f x^2 := by
  have u := imono q fun z _=>jens (f:=fun u=>f (u,z)) p (by fun_prop)
  --> u : ∫ (x : ℝ) in c..d, (∫ (x_1 : ℝ) in a..b, f (x_1, x)) ^ 2 / (b - a) ≤ ∫ (x : ℝ) in c..d, ∫ (x_1 : ℝ) in a..b, f (x_1, x) ^ 2
  il at u
  --> u : (∫ (x : ℝ) in c..d, …) / (b - a) ≤ …
  exact (div_le_div_of_nonneg_right (jens q (by fun_prop)) (sub_pos.2 p).le).trans u
def av (a b c d:ℝ) (f) := II a b c d f/((b-a)*(d-c))
lemma flux {ka kb C} (p:a<b) (q:c<d) (h:Continuous f) (k:Continuous e) (G:∀z,Good a b ka kb C (fun u=>f (u,z)) fun u=>e (u,z)) :
    2*(d-c)/(b-a)*(ka*(av a b c d f-(∫z in c..d,f (a,z))/(d-c))^2+kb*(av a b c d f-(∫z in c..d,f (b,z))/(d-c))^2)≤II a b c d e := by
  have u (s t) := imono q fun z _=>(G z).2 s t
  --> u : ∀ (s t : ℝ), ∫ (x : ℝ) in c..d, 2 * s * ka * ((∫ (x_1 : ℝ) in a..b, (fun u => f (u, x)) x_1) / (b - a) - (fun u => f (u, x)) a) + 2 * t * kb * ((∫ (x_1 : ℝ) in a..b, (fun u => f (u, x)) x_1) / (b - a) - (fun u => f (u, x)) b) - (s ^ 2 * ka + t ^ 2 * kb) * (b - a) / 2 ≤ ∫ (x : ℝ) in c..d, ∫ (x_1 : ℝ) in a..b, (fun u => e (u, x)) x_1
  replace u := fun s t=>le_of_eq_of_le (a:=2*s*ka*(II a b c d f/(b-a)-∫z in c..d,f (a,z))+2*t*kb*(II a b c d f/(b-a)-∫z in c..d,f (b,z))-(d-c)*((s^2*ka+t^2*kb)*(b-a)/2)) (by rw [isub,iadd]; il; rfl; all_goals fun_prop) (u s t)
  --> u : ∀ (s t : ℝ), 2 * s * ka * (II a b c d f / (b - a) - ∫ (z : ℝ) in c..d, f (a, z)) + 2 * t * kb * (II a b c d f / (b - a) - ∫ (z : ℝ) in c..d, f (b, z)) - (d - c) * ((s ^ 2 * ka + t ^ 2 * kb) * (b - a) / 2) ≤ …
  refine le_of_eq_of_le ?_ (u (2*(av a b c d f-(∫z in c..d,f (a,z))/(d-c))/(b-a)) (2*(av a b c d f-(∫z in c..d,f (b,z))/(d-c))/(b-a)))
  have := sub_pos.2 p; have := sub_pos.2 q
  --> this✝ : 0 < b - a;  this : 0 < d - c  ⊢ (long)
  unfold av II; field_simp; /-> ⊢ ka * ((∫ (z : ℝ) in c..d, ∫ (u : ℝ) in a..b, f (u, z)) - (b - a) * ∫ (z : ℝ) in c..d, f (a, z)) ^ 2 + kb * ((∫ (z : ℝ) in c..d, ∫ (u : ℝ) in a..b, f (u, z)) - (b - a) * ∫ (z : ℝ) in c..d, f (b, z)) ^ 2 = (ka * ((∫ (z : ℝ) in c..d, ∫ (u : ℝ) in a..b, f (u, z)) - (b - a) * ∫ (z : ℝ) in c..d, f (a, z)) ^ 2 + kb * ((∫ (z : ℝ) in c..d, ∫ (u : ℝ) in a..b, f (u, z)) - (b - a) * ∫ (z : ℝ) in c..d, f (b, z)) ^ 2) * (2 - 1) -/ ring
lemma poin2 {ka kb C D} (p:a<b) (q:c<d) (h:Continuous f) (k:Continuous e) (l:Continuous g) (G:∀z,Good a b ka kb C (fun u=>f (u,z)) fun u=>e (u,z)) (H:∀u,Good c d 1 1 D (fun z=>f (u,z)) fun z=>g (u,z)) :
    II a b c d (fun x=>f x^2)-(b-a)*(d-c)*av a b c d f^2≤C*II a b c d e+D*II a b c d g := by
  have := sub_pos.2 p; have := sub_pos.2 q
  --> this✝ : 0 < b - a;  this : 0 < d - c
  have u := imono q fun z _=>(G z).1
  --> u : ∫ (x : ℝ) in c..d, (∫ (x_1 : ℝ) in a..b, (fun u => f (u, x)) x_1 ^ 2) - (∫ (x_1 : ℝ) in a..b, (fun u => f (u, x)) x_1) ^ 2 / (b - a) ≤ ∫ (x : ℝ) in c..d, C * ∫ (x_1 : ℝ) in a..b, (fun u => e (u, x)) x_1
  have v := imono p fun z _=>(H z).1
  --> v : ∫ (x : ℝ) in a..b, (∫ (x_1 : ℝ) in c..d, (fun z => f (x, z)) x_1 ^ 2) - (∫ (x_1 : ℝ) in c..d, (fun z => f (x, z)) x_1) ^ 2 / (d - c) ≤ ∫ (x : ℝ) in a..b, D * ∫ (x_1 : ℝ) in c..d, (fun z => g (x, z)) x_1
  have w := imono p fun u _=>jens (f:=fun z=>f (u,z)-(∫u in a..b,f (u,z))/(b-a)) q (by fun_prop)
  --> w : ∫ (x : ℝ) in a..b, (∫ (x_1 : ℝ) in c..d, f (x, x_1) - (∫ (u : ℝ) in a..b, f (u, x_1)) / (b - a)) ^ 2 / (d - c) ≤ ∫ (x : ℝ) in a..b, ∫ (x_1 : ℝ) in c..d, (f (x, x_1) - (∫ (u : ℝ) in a..b, f (u, x_1)) / (b - a)) ^ 2
  have s1 := Iswap p q h
  --> s1 : (II c d a b fun x => f (x.2, x.1)) = II a b c d f
  have s2 := Iswap p q l
  --> s2 : (II c d a b fun x => g (x.2, x.1)) = II a b c d g
  have s3 := Iswap (f:=fun x=>f x^2) p q (by fun_prop)
  --> s3 : (II c d a b fun x => f (x.2, x.1) ^ 2) = II a b c d fun x => f x ^ 2
  have s4 := Iswap (f:=fun x=>(f x-(∫u in a..b,f (u,x.2))/(b-a))^2) p q (by fun_prop)
  --> s4 : (II c d a b fun x => (f (x.2, x.1) - (∫ (u : ℝ) in a..b, f (u, (x.2, x.1).2)) / (b - a)) ^ 2) = II a b c d fun x => (f x - (∫ (u : ℝ) in a..b, f (u, x.2)) / (b - a)) ^ 2
  simp only [II] at s1 s2 s3 s4
  --> s1 : ∫ (z : ℝ) in a..b, ∫ (u : ℝ) in c..d, f (z, u) = ∫ (z : ℝ) in c..d, ∫ (u : ℝ) in a..b, f (u, z)
  --> s2 : ∫ (z : ℝ) in a..b, ∫ (u : ℝ) in c..d, g (z, u) = ∫ (z : ℝ) in c..d, ∫ (u : ℝ) in a..b, g (u, z)
  --> s3 : ∫ (z : ℝ) in a..b, ∫ (u : ℝ) in c..d, f (z, u) ^ 2 = ∫ (z : ℝ) in c..d, ∫ (u : ℝ) in a..b, f (u, z) ^ 2
  --> s4 : ∫ (z : ℝ) in a..b, ∫ (u : ℝ) in c..d, (f (z, u) - (∫ (u_1 : ℝ) in a..b, f (u_1, u)) / (b - a)) ^ 2 = ∫ (z : ℝ) in c..d, ∫ (u : ℝ) in a..b, (f (u, z) - (∫ (u : ℝ) in a..b, f (u, z)) / (b - a)) ^ 2
  have E (x y:ℝ) : y-2*x*(x/(b-a))+(b-a)*(x/(b-a))^2=y-x^2/(b-a) := by field_simp; /-> ⊢ y * (b - a) - 2 * x ^ 2 + x ^ 2 = y * (b - a) - x ^ 2 -/ ring
  rw [s4] at w; il at u v w
  --> u : (∫ (x : ℝ) in c..d, ∫ (x_1 : ℝ) in a..b, f (x_1, x) ^ 2) - (∫ (x : ℝ) in c..d, (∫ (x_1 : ℝ) in a..b, f (x_1, x)) ^ 2) / (b - a) ≤ C * ∫ (x : ℝ) in c..d, ∫ (x_1 : ℝ) in a..b, e (x_1, x)
  --> v : (∫ (x : ℝ) in a..b, ∫ (x_1 : ℝ) in c..d, f (x, x_1) ^ 2) - (∫ (x : ℝ) in a..b, (∫ (x_1 : ℝ) in c..d, f (x, x_1)) ^ 2) / (d - c) ≤ D * ∫ (x : ℝ) in a..b, ∫ (x_1 : ℝ) in c..d, g (x, x_1)
  --> w : (∫ (x : ℝ) in a..b, ((∫ (x_1 : ℝ) in c..d, f (x, x_1)) - (∫ (x : ℝ) in c..d, ∫ (u : ℝ) in a..b, f (u, x)) / (b - a)) ^ 2) / (d - c) ≤ ∫ (z : ℝ) in c..d, ∫ (u : ℝ) in a..b, (f (u, z) - (∫ (u : ℝ) in a..b, f (u, z)) / (b - a)) ^ 2
  simp (disch:=with_unfolding_all fun_prop) only [ivar,s1,E] at w
  --> w : ((∫ (x : ℝ) in a..b, (∫ (x_1 : ℝ) in c..d, f (x, x_1)) ^ 2) - (∫ (z : ℝ) in c..d, ∫ (u : ℝ) in a..b, f (u, z)) ^ 2 / (b - a)) / (d - c) ≤ ∫ (z : ℝ) in c..d, (∫ (x : ℝ) in a..b, f (x, z) ^ 2) - (∫ (x : ℝ) in a..b, f (x, z)) ^ 2 / (b - a)
  il at w
  --> w : … ≤ (∫ (x : ℝ) in c..d, ∫ (x_1 : ℝ) in a..b, f (x_1, x) ^ 2) - (∫ (x : ℝ) in c..d, (∫ (x_1 : ℝ) in a..b, f (x_1, x)) ^ 2) / (b - a)
  rw [show (b-a)*(d-c)*av a b c d f^2=II a b c d f^2/(b-a)/(d-c) by unfold av; /-> ⊢ (b - a) * (d - c) * (II a b c d f / ((b - a) * (d - c))) ^ 2 = II a b c d f ^ 2 / (b - a) / (d - c) -/ field_simp]
  --> ⊢ (II a b c d fun x => f x ^ 2) - II a b c d f ^ 2 / (b - a) / (d - c) ≤ C * II a b c d e + D * II a b c d g
  rw [s2,s3] at v; rw [sub_div] at w; unfold II; /-> v : (∫ (z : ℝ) in c..d, ∫ (u : ℝ) in a..b, f (u, z) ^ 2) - … ≤ D * ∫ (z : ℝ) in c..d, ∫ (u : ℝ) in a..b, g (u, z);  w : … / (d - c) - … / (d - c) ≤ …  ⊢ (∫ (z : ℝ) in c..d, ∫ (u : ℝ) in a..b, (fun x => f x ^ 2) (u, z)) - (∫ (z : ℝ) in c..d, ∫ (u : ℝ) in a..b, f (u, z)) ^ 2 / (b - a) / (d - c) ≤ (C * ∫ (z : ℝ) in c..d, ∫ (u : ℝ) in a..b, e (u, z)) + D * ∫ (z : ℝ) in c..d, ∫ (u : ℝ) in a..b, g (u, z) -/ linarith
lemma cellV {V:ℝ×ℝ→ℝ} {v α β t G:ℝ} (p:a<b) (q:c<d) (h:Continuous f) (k:Continuous V) (ht:0<t) (hG:t+((|α| *(b-a)+|β| *(d-c))/2-v)≤G)
    (l:∀u∈Icc a b,∀z∈Icc c d,v+α*(u-(a+b)/2)+β*(z-(c+d)/2)≤V (u,z)) :
    (b-a)*(d-c)*(v-((α*(b-a))^2+(β*(d-c))^2)/12/t)*av a b c d f^2-G*(II a b c d (fun x=>f x^2)-(b-a)*(d-c)*av a b c d f^2)≤II a b c d fun x=>V x*f x^2 := by
  have := sub_pos.2 p; have := sub_pos.2 q
  --> this✝ : 0 < b - a;  this : 0 < d - c
  have hm : II a b c d f=av a b c d f*((b-a)*(d-c)) := by unfold av; /-> ⊢ II a b c d f = II a b c d f / ((b - a) * (d - c)) * ((b - a) * (d - c)) -/ field_simp
  generalize av a b c d f=M at *
  --> M : ℝ;  hm : II a b c d f = M * ((b - a) * (d - c))
  --> ⊢ … * M ^ 2 - G * ((II a b c d fun x => f x ^ 2) - (b - a) * (d - c) * M ^ 2) ≤ II a b c d fun x => V x * f x ^ 2
  refine le_of_eq_of_le ?_ (Imono p q (f:=fun x=>M^2*(α*(x.1-(a+b)/2)+β*(x.2-(c+d)/2))-M^2/t*(α*(x.1-(a+b)/2)+β*(x.2-(c+d)/2))^2+2*(v+G)*M*f x-(v+G)*M^2-G*f x^2) fun u hu z hz=>?_)
  --> ⊢ … = II a b c d fun x => M ^ 2 * (α * (x.1 - (a + b) / 2) + β * (x.2 - (c + d) / 2)) - M ^ 2 / t * (α * (x.1 - (a + b) / 2) + β * (x.2 - (c + d) / 2)) ^ 2 + 2 * (v + G) * M * f x - (v + G) * M ^ 2 - G * f x ^ 2
  · unfold II at *; simp only [add_sq,mul_pow,sub_sq]; il
    --> hm : ∫ (z : ℝ) in c..d, ∫ (u : ℝ) in a..b, f (u, z) = M * ((b - a) * (d - c))  ⊢ (long)
    have i1 (r a b:ℝ) : ∫x in a..b,r*x=r*((b^2-a^2)/2) := by rw [intervalIntegral.integral_const_mul,integral_id]
    simp only [hm,integral_id,integral_pow,i1]; field_simp; ring
  --> u : ℝ;  hu : u ∈ Icc a b;  z : ℝ;  hz : z ∈ Icc c d
  --> ⊢ M ^ 2 * (α * ((u, z).1 - (a + b) / 2) + β * ((u, z).2 - (c + d) / 2)) - M ^ 2 / t * (α * ((u, z).1 - (a + b) / 2) + β * ((u, z).2 - (c + d) / 2)) ^ 2 + 2 * (v + G) * M * f (u, z) - (v + G) * M ^ 2 - G * f (u, z) ^ 2 ≤ V (u, z) * f (u, z) ^ 2
  have B (α a b u:ℝ) (h:u∈Icc a b) : -(|α| *(b-a))/2≤α*(u-(a+b)/2) := by cases abs_cases α <;> nlinarith [h.1,h.2]
  have L := l u hu z hz
  --> L : v + α * (u - (a + b) / 2) + β * (z - (c + d) / 2) ≤ V (u, z)
  have K : 0≤G-t+v+(α*(u-(a+b)/2)+β*(z-(c+d)/2)) := by linarith [B α a b u hu,B β c d z hz]
  rw [add_assoc] at L; dsimp only
  --> L : v + (α * (u - (a + b) / 2) + β * (z - (c + d) / 2)) ≤ V (u, z)
  --> ⊢ M ^ 2 * (α * (u - (a + b) / 2) + β * (z - (c + d) / 2)) - M ^ 2 / t * (α * (u - (a + b) / 2) + β * (z - (c + d) / 2)) ^ 2 + 2 * (v + G) * M * f (u, z) - (v + G) * M ^ 2 - G * f (u, z) ^ 2 ≤ V (u, z) * f (u, z) ^ 2
  generalize α*(u-(a+b)/2)+β*(z-(c+d)/2)=δ at *
  --> δ : ℝ;  L : v + δ ≤ V (u, z);  K : 0 ≤ G - t + v + δ
  --> ⊢ M ^ 2 * δ - M ^ 2 / t * δ ^ 2 + 2 * (v + G) * M * f (u, z) - (v + G) * M ^ 2 - G * f (u, z) ^ 2 ≤ V (u, z) * f (u, z) ^ 2
  have S : 0≤M^2/t*δ^2+2*M*δ*(f (u,z)-M)+t*(f (u,z)-M)^2 := (by positivity : 0≤(M*δ+t*(f (u,z)-M))^2/t).trans_eq (by field_simp; /-> ⊢ (M * δ + t * (f (u, z) - M)) ^ 2 = M * δ * (M * δ + t * (f (u, z) - M) * 2) + t ^ 2 * (f (u, z) - M) ^ 2 -/ ring)
  linear_combination S+(f (u,z)-M)^2*K+f (u,z)^2*L
end
end
noncomputable section
open Numerics Finset
macro "sg" : tactic => `(tactic| refine Finset.sum_congr rfl fun _ _=>?_)
def UU (s r i:ℕ) : ℝ := if r ≤ i ∧ i≤r+nu s then GG s r (i-r) else 0
lemma backsum (f:ℕ→ℝ) {N p:ℕ} (w:ℕ) (h:p<N) (z:∀r,p<r ∨ r+w<p→f r=0) : ∑r∈range N,f r=f p+∑t∈range (min p w),f (p-1-t) := by
  have : ∑t∈range (min p w+1),f (p-t)=∑r∈range N,f r := by
    apply sum_of_injOn (fun t=>p-t)
    --> ⊢ Set.InjOn (fun t => p - t) ↑(range (min p w + 1))
    · intro a ha b hb; simp only [mem_coe,mem_range] at *; /-> a b : ℕ;  ha : a < min p w + 1;  hb : b < min p w + 1  ⊢ p - a = p - b → a = b -/ omega
    --> ⊢ Set.MapsTo (fun t => p - t) ↑(range (min p w + 1)) ↑(range N)
    · intro a ha; simp only [mem_coe,mem_range] at *; /-> a : ℕ;  ha : a < min p w + 1  ⊢ p - a < N -/ omega
    --> ⊢ ∀ i ∈ range N, i ∉ (fun t => p - t) '' ↑(range (min p w + 1)) → f i = 0
    · intro r _ n; apply z; by_contra c; /-> r : ℕ;  a✝ : r ∈ range N;  n : r ∉ (fun t => p - t) '' ↑(range (min p w + 1));  c : ¬(p < r ∨ r + w < p)  ⊢ False -/ exact n ⟨p-r,by simp only [mem_coe,mem_range]; omega,by dsimp; /-> ⊢ p - (p - r) = r -/ omega⟩
    --> ⊢ ∀ i ∈ range (min p w + 1), f (p - i) = f (p - i)
    · simp
  rw [←this,sum_range_succ',add_comm]; congr 1; sg; congr 1; /-> x✝ : x✝¹ ∈ range (min p w)  ⊢ p - (x✝¹ + 1) = p - 1 - x✝¹ -/ omega
lemma chunk (f:ℕ→ℝ) (n:ℕ) : ∑t∈range n,f t=∑c∈range 7,∑t∈range ((n+6-c)/7),f (7*t+c) := by
  rw [←sum_fiberwise_of_maps_to (g:=(·%7)) (t:=range 7) (fun i _=>mem_range.2 (by omega))]
  --> ⊢ ∑ j ∈ range 7, ∑ i ∈ range n with i % 7 = j, f i = ∑ c ∈ range 7, ∑ t ∈ range ((n + 6 - c) / 7), f (7 * t + c)
  refine sum_congr rfl fun c hc=>?_
  --> c : ℕ;  hc : c ∈ range 7
  --> ⊢ ∑ i ∈ range n with i % 7 = c, f i = ∑ t ∈ range ((n + 6 - c) / 7), f (7 * t + c)
  rw [mem_range] at hc
  --> hc : c < 7
  refine sum_nbij' (·/7) (7*·+c) ?_ ?_ ?_ ?_ ?_ <;> simp only [mem_filter,mem_range] <;> intro a h <;> first | omega | (congr 1; omega)
lemma ldlA {s p:ℕ} (d) (h:p<NN s) (n:0<nu s) (z:GG s p 0≠0) : ∑r∈range (NN s),UU s r p*UU s r (p+d)/GG s r 0=AA s p d := by
  by_cases hd:nu s<d
  --> hd : nu s < d
  · rw [sum_eq_zero]
    --> ⊢ 0 = AA s p d
    · simp [AA,show d≠0 by omega,show d≠1 by omega,hd.ne']
    --> ⊢ ∀ x ∈ range (NN s), UU s x p * UU s x (p + d) / GG s x 0 = 0
    · intro r _; unfold UU; /-> r : ℕ;  a✝ : r ∈ range (NN s)  ⊢ ((if r ≤ p ∧ p ≤ r + nu s then GG s r (p - r) else 0) * if r ≤ p + d ∧ p + d ≤ r + nu s then GG s r (p + d - r) else 0) / GG s r 0 = 0 -/ split_ifs <;> first | omega | simp
  --> hd : ¬nu s < d
  rw [backsum _ (nu s-d) h (fun r hr=>by unfold UU; /-> r : ℕ;  hr : p < r ∨ r + (nu s - d) < p  ⊢ ((if r ≤ p ∧ p ≤ r + nu s then GG s r (p - r) else 0) * if r ≤ p + d ∧ p + d ≤ r + nu s then GG s r (p + d - r) else 0) / GG s r 0 = 0 -/ split_ifs <;> first | omega | simp)]
  --> ⊢ UU s p p * UU s p (p + d) / GG s p 0 + ∑ t ∈ range (min p (nu s - d)), UU s (p - 1 - t) p * UU s (p - 1 - t) (p + d) / GG s (p - 1 - t) 0 = AA s p d
  have e : GG s p d=AA s p d-∑t∈range (min p (nu s-d)),GG s (p-1-t) (t+1)*GG s (p-1-t) (d+t+1)/GG s (p-1-t) 0 := by
    rw [GG,if_pos h]; split_ifs with k; simp [k]; rw [chunk _ (min p (nu s-d))]; congr 1; refine sum_congr rfl fun c _=>?_; /-> k : ¬p = 0;  c : ℕ;  x✝ : c ∈ range 7  ⊢ (long) -/ rw [chunk _ ((min p (nu s-d)+6-c)/7)]
  rw [←eq_sub_iff_add_eq.1 e]; congr 1
  --> ⊢ UU s p p * UU s p (p + d) / GG s p 0 = GG s p d
  · simp [UU,not_lt.1 hd,z]
  --> ⊢ … = ∑ t ∈ range (min p (nu s - d)), GG s (p - 1 - t) (t + 1) * GG s (p - 1 - t) (d + t + 1) / GG s (p - 1 - t) 0
  refine sum_congr rfl fun t ht=>?_
  --> t : ℕ;  ht : t ∈ range (min p (nu s - d))
  --> ⊢ UU s (p - 1 - t) p * UU s (p - 1 - t) (p + d) / GG s (p - 1 - t) 0 = GG s (p - 1 - t) (t + 1) * GG s (p - 1 - t) (d + t + 1) / GG s (p - 1 - t) 0
  rw [mem_range] at ht
  --> ht : t < min p (nu s - d)
  rw [UU,UU,if_pos (by omega),if_pos (by omega),show p-(p-1-t)=t+1 by omega,show p+d-(p-1-t)=d+t+1 by omega]
lemma ldlB {s p k:ℕ} (h:p<NN s) (n:k<nk s) (z:GG s p 0≠0) : ∑r∈range (NN s),UU s r p*YY s k r/GG s r 0=BB s k p := by
  rw [backsum _ (nu s) h (fun r hr=>by unfold UU; /-> r : ℕ;  hr : p < r ∨ r + nu s < p  ⊢ (if r ≤ p ∧ p ≤ r + nu s then GG s r (p - r) else 0) * YY s k r / GG s r 0 = 0 -/ split_ifs <;> first | omega | simp)]
  --> ⊢ UU s p p * YY s k p / GG s p 0 + ∑ t ∈ range (min p (nu s)), UU s (p - 1 - t) p * YY s k (p - 1 - t) / GG s (p - 1 - t) 0 = BB s k p
  have e : YY s k p=BB s k p-∑t∈range (min p (nu s)),GG s (p-1-t) (t+1)*YY s k (p-1-t)/GG s (p-1-t) 0 := by
    rw [YY,if_pos ⟨h,n⟩]; /-> ⊢ (if p = 0 then BB s k p else …) = BB s k p - ∑ t ∈ range (min p (nu s)), GG s (p - 1 - t) (t + 1) * YY s k (p - 1 - t) / GG s (p - 1 - t) 0 -/ split_ifs with k <;> simp [k]
  rw [←eq_sub_iff_add_eq.1 e]; congr 1
  --> ⊢ UU s p p * YY s k p / GG s p 0 = YY s k p
  · simp [UU,z]
  --> ⊢ … = ∑ t ∈ range (min p (nu s)), GG s (p - 1 - t) (t + 1) * YY s k (p - 1 - t) / GG s (p - 1 - t) 0
  refine sum_congr rfl fun t ht=>?_
  --> t : ℕ;  ht : t ∈ range (min p (nu s))
  --> ⊢ UU s (p - 1 - t) p * YY s k (p - 1 - t) / GG s (p - 1 - t) 0 = GG s (p - 1 - t) (t + 1) * YY s k (p - 1 - t) / GG s (p - 1 - t) 0
  rw [mem_range] at ht
  --> ht : t < min p (nu s)
  rw [UU,if_pos (by omega),show p-(p-1-t)=t+1 by omega]
lemma rot3 {α β γ:Type} (A:Finset α) (B:Finset β) (C:Finset γ) (f:α→β→γ→ℝ) : ∑a∈A,∑b∈B,∑c∈C,f a b c=∑b∈B,∑c∈C,∑a∈A,f a b c := by
  rw [sum_comm]; sg; rw [sum_comm]
lemma gram (A B:Finset ℕ) (w x:ℕ→ℝ) (u:ℕ→ℕ→ℝ) : ∑r∈A,w r*(∑i∈B,u r i*x i)^2=∑i∈B,∑j∈B,x i*(∑r∈A,w r*u r i*u r j)*x j := by
  simp only [sq,sum_mul_sum]; simp only [mul_sum,sum_mul]; rw [rot3]; sg; sg; sg; /-> x✝⁵ : ℕ;  x✝⁴ : x✝⁵ ∈ B;  x✝³ : ℕ;  x✝² : x✝³ ∈ B;  x✝¹ : ℕ;  x✝ : x✝¹ ∈ A  ⊢ w x✝¹ * (u x✝¹ x✝⁵ * x x✝⁵ * (u x✝¹ x✝³ * x x✝³)) = x x✝⁵ * (w x✝¹ * u x✝¹ x✝⁵ * u x✝¹ x✝³) * x x✝³ -/ ring
structure Fac (s:ℕ) : Prop where
  a : ∀p<NN s,(cnt s p=0 ∧ 0<GG s p 0) ∨ (cnt s p=1 ∧ GG s p 0<0)
  b : ∀a<nk s,piv s a<NN s
  c : psd (nk s) (MM s)
lemma diagP {s} (F:Fac s) (y:ℕ→ℝ) : 0≤∑p∈range (NN s),GG s p 0*y p^2+∑k∈range (nk s),(∑p∈range (NN s),YY s k p*y p)^2 := by
  let t k := ∑a∈range (nk s),CT s k a*y (piv s a)
  let X p := ∑a∈range (nk s),XX p s a*y (piv s a)
  have hX (p) : X p=∑k∈range (nk s),t k*YY s k p := by
    simp only [X,t,XX,sum_mul]; rw [sum_comm]; sg; sg; /-> x✝² : x✝³ ∈ range (nk s);  x✝ : x✝¹ ∈ range (nk s)  ⊢ CT s x✝³ x✝¹ * YY s x✝³ p * y (piv s x✝¹) = CT s x✝³ x✝¹ * y (piv s x✝¹) * YY s x✝³ p -/ ring
  have h1 : ∑p∈range (NN s),2*X p*y p≤∑k∈range (nk s),(t k^2+(∑p∈range (NN s),YY s k p*y p)^2) := by
    refine le_of_eq_of_le ?_ (sum_le_sum fun k _=>two_mul_le_add_sq _ _)
    --> ⊢ ∑ p ∈ range (NN s), 2 * X p * y p = ∑ i ∈ range (nk s), 2 * t i * ∑ p ∈ range (NN s), YY s i p * y p
    simp only [hX,mul_sum,sum_mul]; rw [sum_comm]; sg; sg; /-> x✝² : x✝³ ∈ range (nk s);  x✝ : x✝¹ ∈ range (NN s)  ⊢ 2 * (t x✝³ * YY s x✝³ x✝¹) * y x✝¹ = 2 * t x✝³ * (YY s x✝³ x✝¹ * y x✝¹) -/ ring
  have h2 : ∑p∈range (NN s),(cnt s p:ℝ)*(GG s p 0*y p^2+2*X p*y p)≤∑p∈range (NN s),(GG s p 0*y p^2+2*X p*y p+ww s p*X p^2) := by
    refine sum_le_sum fun p hp=>?_
    --> p : ℕ;  hp : p ∈ range (NN s)
    --> ⊢ ↑(cnt s p) * (GG s p 0 * y p ^ 2 + 2 * X p * y p) ≤ GG s p 0 * y p ^ 2 + 2 * X p * y p + ww s p * X p ^ 2
    rcases F.a p (mem_range.1 hp) with ⟨a,b⟩|⟨a,b⟩ <;> simp [ww,a]
    --> a : cnt s p = 0;  b : 0 < GG s p 0  ⊢ 0 ≤ GG s p 0 * y p ^ 2 + 2 * X p * y p + (GG s p 0)⁻¹ * X p ^ 2
    field_simp; /-> ⊢ 0 * GG s p 0 ≤ GG s p 0 * y p * (GG s p 0 * y p + 2 * X p) + X p ^ 2 -/ nlinarith [sq_nonneg (GG s p 0*y p+X p)]
  have h3 (f:ℕ→ℝ) : ∑p∈range (NN s),(cnt s p:ℝ)*f p=∑a∈range (nk s),f (piv s a) := by
    simp only [cnt,Nat.cast_sum,sum_mul]; rw [sum_comm]
    --> ⊢ ∑ y ∈ range (nk s), ∑ x ∈ range (NN s), ↑(if piv s y = x then 1 else 0) * f x = ∑ a ∈ range (nk s), f (piv s a)
    exact sum_congr rfl fun a ha=>by simp [F.b a (mem_range.1 ha)]
  have h4 := F.c fun a=>y (piv s a)
  --> h4 : 0 ≤ ∑ i ∈ range (nk s), ∑ j ∈ range (nk s), y (piv s i) * MM s i j * y (piv s j)
  have g1 := gram (range (nk s)) (range (nk s)) (fun _=>1) (fun a=>y (piv s a)) (CT s)
  --> g1 : ∑ r ∈ range (nk s), 1 * (∑ i ∈ range (nk s), CT s r i * y (piv s i)) ^ 2 = ∑ i ∈ range (nk s), ∑ j ∈ range (nk s), (y (piv s i) * ∑ r ∈ range (nk s), 1 * CT s r i * CT s r j) * y (piv s j)
  have g2 := gram (range (NN s)) (range (nk s)) (ww s) (fun a=>y (piv s a)) (fun p=>XX p s)
  --> g2 : ∑ r ∈ range (NN s), ww s r * (∑ i ∈ range (nk s), XX r s i * y (piv s i)) ^ 2 = ∑ i ∈ range (nk s), ∑ j ∈ range (nk s), (y (piv s i) * ∑ r ∈ range (NN s), ww s r * XX r s i * XX r s j) * y (piv s j)
  simp only [one_mul] at g1
  --> g1 : ∑ x ∈ range (nk s), (∑ i ∈ range (nk s), CT s x i * y (piv s i)) ^ 2 = ∑ x ∈ range (nk s), ∑ x_1 ∈ range (nk s), (y (piv s x) * ∑ x_2 ∈ range (nk s), CT s x_2 x * CT s x_2 x_1) * y (piv s x_1)
  simp only [MM,mul_sub,sub_mul,sum_sub_distrib] at h4
  --> h4 : 0 ≤ ∑ x ∈ range (nk s), ∑ x_1 ∈ range (nk s), y (piv s x) * ((if x = x_1 then GG s (piv s x) 0 else 0) + XX (piv s x) s x_1 + XX (piv s x_1) s x) * y (piv s x_1) - ∑ x ∈ range (nk s), ∑ x_1 ∈ range (nk s), (y (piv s x) * ∑ k ∈ range (nk s), CT s k x * CT s k x_1) * y (piv s x_1) - ∑ x ∈ range (nk s), ∑ x_1 ∈ range (nk s), (y (piv s x) * ∑ p ∈ range (NN s), ww s p * XX p s x * XX p s x_1) * y (piv s x_1)
  rw [←g1,←g2] at h4
  --> h4 : 0 ≤ … - ∑ x ∈ range (nk s), (∑ i ∈ range (nk s), CT s x i * y (piv s i)) ^ 2 - ∑ r ∈ range (NN s), ww s r * (∑ i ∈ range (nk s), XX r s i * y (piv s i)) ^ 2
  have h5 : ∑a∈range (nk s),∑b∈range (nk s),y (piv s a)*((if a=b then GG s (piv s a) 0 else 0)+XX (piv s a) s b+XX (piv s b) s a)*y (piv s b)=∑a∈range (nk s),(GG s (piv s a) 0*y (piv s a)^2+2*X (piv s a)*y (piv s a)) := by
    simp only [two_mul,mul_add,add_mul,sum_add_distrib,X,sum_mul,add_assoc]
    congr 1
    --> ⊢ ∑ x ∈ range (nk s), ∑ x_1 ∈ range (nk s), (y (piv s x) * if x = x_1 then GG s (piv s x) 0 else 0) * y (piv s x_1) = ∑ x ∈ range (nk s), GG s (piv s x) 0 * y (piv s x) ^ 2
    · refine sum_congr rfl fun a ha=>?_
      --> a : ℕ;  ha : a ∈ range (nk s)
      --> ⊢ ∑ x ∈ range (nk s), (y (piv s a) * if a = x then GG s (piv s a) 0 else 0) * y (piv s x) = GG s (piv s a) 0 * y (piv s a) ^ 2
      simp [mem_range.1 ha]; /-> ⊢ y (piv s a) * GG s (piv s a) 0 * y (piv s a) = GG s (piv s a) 0 * y (piv s a) ^ 2 -/ ring
    --> ⊢ ∑ x ∈ range (nk s), ∑ x_1 ∈ range (nk s), y (piv s x) * XX (piv s x) s x_1 * y (piv s x_1) + ∑ x ∈ range (nk s), ∑ x_1 ∈ range (nk s), y (piv s x) * XX (piv s x_1) s x * y (piv s x_1) = ∑ x ∈ range (nk s), ∑ i ∈ range (nk s), XX (piv s x) s i * y (piv s i) * y (piv s x) + ∑ x ∈ range (nk s), ∑ i ∈ range (nk s), XX (piv s x) s i * y (piv s i) * y (piv s x)
    congr 1
    --> ⊢ ∑ x ∈ range (nk s), ∑ x_1 ∈ range (nk s), y (piv s x) * XX (piv s x) s x_1 * y (piv s x_1) = ∑ x ∈ range (nk s), ∑ i ∈ range (nk s), XX (piv s x) s i * y (piv s i) * y (piv s x)
    · sg; sg; /-> x✝² : x✝³ ∈ range (nk s);  x✝ : x✝¹ ∈ range (nk s)  ⊢ y (piv s x✝³) * XX (piv s x✝³) s x✝¹ * y (piv s x✝¹) = XX (piv s x✝³) s x✝¹ * y (piv s x✝¹) * y (piv s x✝³) -/ ring
    --> ⊢ ∑ x ∈ range (nk s), ∑ x_1 ∈ range (nk s), y (piv s x) * XX (piv s x_1) s x * y (piv s x_1) = ∑ x ∈ range (nk s), ∑ i ∈ range (nk s), XX (piv s x) s i * y (piv s i) * y (piv s x)
    · rw [sum_comm]; sg; sg; /-> x✝² : x✝³ ∈ range (nk s);  x✝ : x✝¹ ∈ range (nk s)  ⊢ y (piv s x✝¹) * XX (piv s x✝³) s x✝¹ * y (piv s x✝³) = XX (piv s x✝³) s x✝¹ * y (piv s x✝¹) * y (piv s x✝³) -/ ring
  rw [h3] at h2; rw [h5] at h4
  --> h2 : ∑ a ∈ range (nk s), (GG s (piv s a) 0 * y (piv s a) ^ 2 + 2 * X (piv s a) * y (piv s a)) ≤ …
  --> h4 : 0 ≤ ∑ a ∈ range (nk s), (GG s (piv s a) 0 * y (piv s a) ^ 2 + 2 * X (piv s a) * y (piv s a)) - … - …
  simp only [sum_add_distrib,X,t] at h1 h2 h4; linarith
lemma discP {s} (F:Fac s) (n:0<nu s) (x:ℕ→ℝ) (hx:∀p,NN s≤p→x p=0) : 0≤∑p∈range (NN s),dg s p*x p^2+∑p∈range (NN s),kU p s*(x p-x (p+1))^2+∑p∈range (NN s),kZ p s*(x p-x (p+nu s))^2+∑k∈range (nk s),(∑p∈range (NN s),BB s k p*x p)^2 := by
  have z (p) (h:p<NN s) : GG s p 0≠0 := (F.a p h).elim (·.2.ne') (·.2.ne)
  refine (diagP F fun r=>(∑i∈range (NN s),UU s r i*x i)/GG s r 0).trans_eq ?_
  --> ⊢ ∑ p ∈ range (NN s), GG s p 0 * ((∑ i ∈ range (NN s), UU s p i * x i) / GG s p 0) ^ 2 + ∑ k ∈ range (nk s), (∑ p ∈ range (NN s), YY s k p * ((∑ i ∈ range (NN s), UU s p i * x i) / GG s p 0)) ^ 2 = …
  congr 1
  swap
  --> ⊢ ∑ k ∈ range (nk s), (∑ p ∈ range (NN s), YY s k p * ((∑ i ∈ range (NN s), UU s p i * x i) / GG s p 0)) ^ 2 = ∑ k ∈ range (nk s), (∑ p ∈ range (NN s), BB s k p * x p) ^ 2
  · refine sum_congr rfl fun k hk=>?_
    --> k : ℕ;  hk : k ∈ range (nk s)
    --> ⊢ (∑ p ∈ range (NN s), YY s k p * ((∑ i ∈ range (NN s), UU s p i * x i) / GG s p 0)) ^ 2 = (∑ p ∈ range (NN s), BB s k p * x p) ^ 2
    congr 1; simp only [sum_div,mul_sum]; rw [sum_comm]
    --> ⊢ ∑ y ∈ range (NN s), ∑ x_1 ∈ range (NN s), YY s k x_1 * (UU s x_1 y * x y / GG s x_1 0) = ∑ p ∈ range (NN s), BB s k p * x p
    refine sum_congr rfl fun p hp=>?_
    --> p : ℕ;  hp : p ∈ range (NN s)
    --> ⊢ ∑ x_1 ∈ range (NN s), YY s k x_1 * (UU s x_1 p * x p / GG s x_1 0) = BB s k p * x p
    rw [mem_range] at hp hk
    --> hk : k < nk s;  hp : p < NN s
    rw [←ldlB hp hk (z p hp),sum_mul]; sg; /-> x✝ : x✝¹ ∈ range (NN s)  ⊢ YY s k x✝¹ * (UU s x✝¹ p * x p / GG s x✝¹ 0) = UU s x✝¹ p * YY s k x✝¹ / GG s x✝¹ 0 * x p -/ ring
  --> ⊢ ∑ p ∈ range (NN s), GG s p 0 * ((∑ i ∈ range (NN s), UU s p i * x i) / GG s p 0) ^ 2 = ∑ p ∈ range (NN s), dg s p * x p ^ 2 + ∑ p ∈ range (NN s), kU p s * (x p - x (p + 1)) ^ 2 + ∑ p ∈ range (NN s), kZ p s * (x p - x (p + nu s)) ^ 2
  let u (w r i:ℕ) : ℝ := (if r=i then 1 else 0)-(if r+w=i then 1 else 0)
  have e (w r) : x r-x (r+w)=∑i∈range (NN s),u w r i*x i := by
    have this (p) : (if p<NN s then x p else 0)=x p := by split_ifs with h; rfl; /-> h : ¬p < NN s  ⊢ 0 = x p -/ exact (hx p (by omega)).symm
    simp [u,sub_mul,this]
  have e2 (g y:ℝ) : g*(y/g)^2=g⁻¹*y^2 := by by_cases h:g=0; simp [h]; /-> h : ¬g = 0 -/ field_simp
  simp only [e,e2,gram]
  --> ⊢ ∑ i ∈ range (NN s), ∑ j ∈ range (NN s), (x i * ∑ r ∈ range (NN s), (GG s r 0)⁻¹ * UU s r i * UU s r j) * x j = … + ∑ i ∈ range (NN s), ∑ j ∈ range (NN s), (x i * ∑ r ∈ range (NN s), kU r s * u 1 r i * u 1 r j) * x j + ∑ i ∈ range (NN s), ∑ j ∈ range (NN s), (x i * ∑ r ∈ range (NN s), kZ r s * u (nu s) r i * u (nu s) r j) * x j
  refine sum_congr rfl (fun i hi=>?_) |>.trans (sum_add_distrib.trans (congrArg (·+_) sum_add_distrib))
  --> i : ℕ;  hi : i ∈ range (NN s)  ⊢ … = dg s i * x i ^ 2 + … + …
  rw [show dg s i*x i^2=∑j∈range (NN s),x i*(if i=j then dg s i else 0)*x j by simp [mem_range.1 hi]; ring,←sum_add_distrib,←sum_add_distrib]
  --> ⊢ … = ∑ x_1 ∈ range (NN s), ((x i * if i = x_1 then dg s i else 0) * x x_1 + (x i * ∑ r ∈ range (NN s), kU r s * u 1 r i * u 1 r x_1) * x x_1 + (x i * ∑ r ∈ range (NN s), kZ r s * u (nu s) r i * u (nu s) r x_1) * x x_1)
  refine sum_congr rfl fun j hj=>?_
  --> j : ℕ;  hj : j ∈ range (NN s)
  --> ⊢ … = (x i * if i = j then dg s i else 0) * x j + (x i * ∑ r ∈ range (NN s), kU r s * u 1 r i * u 1 r j) * x j + (x i * ∑ r ∈ range (NN s), kZ r s * u (nu s) r i * u (nu s) r j) * x j
  rw [←add_mul,←add_mul,←mul_add,←mul_add]; congr 2
  --> ⊢ … = (if i = j then dg s i else 0) + … + …
  wlog l:i≤j generalizing i j
  --> this : ∀ i ∈ range (NN s), ∀ j ∈ range (NN s), i ≤ j → ∑ r ∈ range (NN s), (GG s r 0)⁻¹ * UU s r i * UU s r j = (if i = j then dg s i else 0) + ∑ r ∈ range (NN s), kU r s * u 1 r i * u 1 r j + ∑ r ∈ range (NN s), kZ r s * u (nu s) r i * u (nu s) r j
  --> l : ¬i ≤ j
  · simpa only [mul_right_comm,if_neg (show ¬i=j by omega),if_neg (show ¬j=i by omega)] using this j hj i hi (by omega)
  --> l : i ≤ j
  obtain ⟨d,rfl⟩:=Nat.exists_eq_add_of_le l
  --> d : ℕ;  hj : i + d ∈ range (NN s);  l : i ≤ i + d
  --> ⊢ ∑ r ∈ range (NN s), (GG s r 0)⁻¹ * UU s r i * UU s r (i + d) = (if i = i + d then dg s i else 0) + ∑ r ∈ range (NN s), kU r s * u 1 r i * u 1 r (i + d) + ∑ r ∈ range (NN s), kZ r s * u (nu s) r i * u (nu s) r (i + d)
  rw [mem_range] at hi
  --> hi : i < NN s
  have E (k:ℕ→ℝ) (w) (hw:0<w) : ∑r∈range (NN s),k r*u w r i*u w r (i+d)=(if d=0 then k i+(if w ≤ i then k (i-w) else 0) else 0)-(if d=w then k i else 0) := by
    have this (r) : k r*u w r i*u w r (i+d)=(if r=i then (if d=0 then k r else 0)-(if d=w then k r else 0) else 0)+(if r=i-w then (if d=0 ∧ w ≤ i then k r else 0) else 0) := by
      simp only [u]; /-> ⊢ k r * ((if r = i then 1 else 0) - if r + w = i then 1 else 0) * ((if r = i + d then 1 else 0) - if r + w = i + d then 1 else 0) = … -/ split_ifs <;> first | omega | simp
    simp only [this,sum_add_distrib,sum_ite_eq',mem_range,hi,show i-w<NN s by omega,if_true]
    --> ⊢ (((if d = 0 then k i else 0) - if d = w then k i else 0) + if d = 0 ∧ w ≤ i then k (i - w) else 0) = …
    split_ifs <;> first | omega | ring
  rw [E _ 1 one_pos,E _ _ n]
  --> ⊢ … = (if i = i + d then dg s i else 0) + ((if d = 0 then kU i s + if 1 ≤ i then kU (i - 1) s else 0 else 0) - if d = 1 then kU i s else 0) + ((if d = 0 then kZ i s + if nu s ≤ i then kZ (i - nu s) s else 0 else 0) - if d = nu s then kZ i s else 0)
  refine (Eq.trans (by sg; ring) (ldlA d hi n (z i hi))).trans ?_
  --> ⊢ AA s i d = …
  unfold AA; /-> ⊢ (((if d = 0 then (dg s i + kU i s + kZ i s + if 1 ≤ i then kU (i - 1) s else 0) + … else 0) - if d = 1 then kU i s else 0) - if d = nu s then kZ i s else 0) = (if i = i + d then dg s i else 0) + ((if d = 0 then kU i s + if 1 ≤ i then kU (i - 1) s else 0 else 0) - if d = 1 then kU i s else 0) + ((if d = 0 then kZ i s + if nu s ≤ i then kZ (i - nu s) s else 0 else 0) - if d = nu s then kZ i s else 0) -/ split_ifs <;> first | omega | ring
lemma series (N w:ℕ) (k L R x l r:ℕ→ℝ) (h:∀p<N,0≤L p ∧ 0<R p) (H:∀p<N,k p=0 ∨ p+w<N ∧ r p=l (p+w) ∧ k p=har (R p) (L (p+w))) :
    ∑p∈range N,k p*(x p-x (p+w))^2≤∑p∈range N,(L p*(x p-l p)^2+R p*(x p-r p)^2) := by
  let f p := if p<N then L p*(x p-l p)^2 else 0
  have f0 (p) : 0≤f p := by dsimp [f]; split_ifs with a; exact mul_nonneg (h p a).1 (sq_nonneg _); /-> a : ¬p < N  ⊢ 0 ≤ 0 -/ rfl
  have a : ∑p∈range N,f (p+w)≤∑p∈range N,L p*(x p-l p)^2 := by
    have a := sum_range_add f w N
    --> a : ∑ x ∈ range (w + N), f x = ∑ x ∈ range w, f x + ∑ x ∈ range N, f (w + x)
    rw [add_comm w N,sum_range_add,sum_eq_zero (s:=range w) (f:=fun p=>f (N+p)) (by simp [f]),sum_congr rfl (f:=f) fun p hp=>if_pos (mem_range.1 hp)] at a
    --> a : ∑ p ∈ range N, L p * (x p - l p) ^ 2 + 0 = ∑ x ∈ range w, f x + ∑ x ∈ range N, f (w + x)
    simp only [add_comm w] at a
    --> a : ∑ p ∈ range N, L p * (x p - l p) ^ 2 + 0 = ∑ x ∈ range w, f x + ∑ x ∈ range N, f (x + w)
    linarith [sum_nonneg (s:=range w) fun p _=>f0 p]
  rw [sum_add_distrib]; grw [←a]; rw [←sum_add_distrib]
  --> ⊢ ∑ p ∈ range N, k p * (x p - x (p + w)) ^ 2 ≤ ∑ x_1 ∈ range N, (f (x_1 + w) + R x_1 * (x x_1 - r x_1) ^ 2)
  refine sum_le_sum fun p hp=>?_
  --> p : ℕ;  hp : p ∈ range N  ⊢ k p * (x p - x (p + w)) ^ 2 ≤ f (p + w) + R p * (x p - r p) ^ 2
  rw [mem_range] at hp
  --> hp : p < N
  have := (h p hp).2
  --> this : 0 < R p
  rcases H p hp with e|⟨a,b,c⟩
  --> e : k p = 0
  · have := f0 (p+w); rw [e,zero_mul]; /-> this : 0 ≤ f (p + w)  ⊢ 0 ≤ f (p + w) + R p * (x p - r p) ^ 2 -/ positivity
  --> a : p + w < N;  b : r p = l (p + w);  c : k p = har (R p) (L (p + w))
  · have := (h _ a).1
    --> this : 0 ≤ L (p + w)
    simp only [f,if_pos a,b,c,har]; field_simp
    --> ⊢ R p * L (p + w) * (x p - x (p + w)) ^ 2 ≤ (R p + L (p + w)) * (L (p + w) * (x (p + w) - l (p + w)) ^ 2 + R p * (x p - l (p + w)) ^ 2)
    nlinarith [sq_nonneg (R p*(x p-l (p+w))+L (p+w)*(x (p+w)-l (p+w)))]
end
noncomputable section
open Real Numerics
open Set (Icc)
open Finset hiding Icc
@[fun_prop] lemma FF_c (s) : Continuous (FF s) := by unfold FF; simp only [B0_eq,boys]; fun_prop
lemma FF_tan {s:ℝ} (h:0<s) (q r) : FF s q-FD s q*(r-q)≤FF s r := by
  have : boys 0 (q/s)-boys 1 (q/s)*((r-q)/s)≤boys 0 (r/s) := by
    unfold boys
    rw [←intervalIntegral.integral_mul_const,←isub (by fun_prop) (by fun_prop)]
    refine imono one_pos fun t _=>?_
    --> t : ℝ;  x✝ : t ∈ Icc 0 1
    --> ⊢ t ^ (2 * 0) * rexp (-(q / s) * t ^ 2) - t ^ (2 * 1) * rexp (-(q / s) * t ^ 2) * ((r - q) / s) ≤ …
    rw [show -(r/s)*t^2= -(q/s)*t^2+(q-r)/s*t^2 by ring,exp_add]
    --> ⊢ … ≤ t ^ (2 * 0) * (rexp (-(q / s) * t ^ 2) * rexp ((q - r) / s * t ^ 2))
    linear_combination exp (-(q/s)*t^2)*add_one_le_exp ((q-r)/s*t^2)
  simp only [FF,FD,B0_eq,B1_eq]; /-> ⊢ 2 / √π / √s * boys 0 (q / s) - 2 / √π / √s * boys 1 (q / s) / s * (r - q) ≤ 2 / √π / √s * boys 0 (r / s) -/ linear_combination 2/√π/√s*this
def ev (a b c d u z:ℝ) (v:ℕ→ℝ) := v 0+v 1*(u-(a+b)/2)+v 2*(z-(c+d)/2)
lemma rep_le {w c d z:ℝ} (h:0<w) (y a b u) (hz:z∈Icc c d) : ev a b c d u z (rep w y a b c d)≤FF w (u+(z-y)^2) := by
  have p (q) : 0≤FD w q := div_nonneg (mul_nonneg (by positivity) ((B1_eq _).ge.trans' <| intervalIntegral.integral_nonneg zero_le_one fun t ht=>by have:=ht.1; positivity)) h.le
  have := mul_nonneg (p ((a+b)/2+((c+d)/2-y)^2)) (mul_nonneg (sub_nonneg.2 hz.1) (sub_nonneg.2 hz.2))
  --> this : 0 ≤ FD w ((a + b) / 2 + ((c + d) / 2 - y) ^ 2) * ((z - c) * (d - z))
  refine le_trans ?_ (FF_tan h ((a+b)/2+((c+d)/2-y)^2) _)
  --> ⊢ ev a b c d u z (rep w y a b c d) ≤ FF w ((a + b) / 2 + ((c + d) / 2 - y) ^ 2) - FD w ((a + b) / 2 + ((c + d) / 2 - y) ^ 2) * (u + (z - y) ^ 2 - ((a + b) / 2 + ((c + d) / 2 - y) ^ 2))
  norm_num [ev,rep]; /-> ⊢ … ≤ FF w … - FD w … * (u + (z - y) ^ 2 - ((a + b) / 2 + ((c + d) / 2 - y) ^ 2)) + FD w ((a + b) / 2 + ((c + d) / 2 - y) ^ 2) * (c + d - 2 * y) * (z - (c + d) / 2) + FD w ((a + b) / 2 + ((c + d) / 2 - y) ^ 2) * (u - (a + b) / 2) + FD w ((a + b) / 2 + ((c + d) / 2 - y) ^ 2) * ((d - c) ^ 2 / 4) -/ linarith
lemma att_le {a b u c d z:ℝ} (h:0≤a) (y) (hu:u∈Icc a b) (hz:z∈Icc c d) : ev a b c d u z (att y a b c d)≤ -cap √(u+(z-y)^2) := by
  obtain ⟨z1,z2⟩:=hz
  --> z1 : c ≤ z;  z2 : z ≤ d
  have l : √(a+(if y<c then c-y else if d<y then y-d else 0)^2)≤√(u+(z-y)^2) := sqrt_le_sqrt (add_le_add hu.1 (by split_ifs <;> nlinarith [sq_nonneg (z-y)]))
  have m : √(u+(z-y)^2)≤√(b+max ((c-y)^2) ((d-y)^2)) := sqrt_le_sqrt (add_le_add hu.2 (by rcases le_total z y with k|k; exact le_max_of_le_left (by nlinarith); /-> k : y ≤ z  ⊢ (z - y) ^ 2 ≤ max ((c - y) ^ 2) ((d - y) ^ 2) -/ exact le_max_of_le_right (by nlinarith)))
  have e := sq_sqrt (add_nonneg (h.trans hu.1) (sq_nonneg (z-y)))
  --> e : √(u + (z - y) ^ 2) ^ 2 = u + (z - y) ^ 2
  simp only [ev,att]
  generalize √(a+_)=r at *
  --> r : ℝ;  l : r ≤ √(u + (z - y) ^ 2)
  --> ⊢ (if 2e-6 < r then chord r (√(b + max ((c - y) ^ 2) ((d - y) ^ 2))) y a b c d 0 else if True then -500000 else 0) + (if 2e-6 < r then chord r (√(b + max ((c - y) ^ 2) ((d - y) ^ 2))) y a b c d 1 else if 1 = 0 then -500000 else 0) * (u - (a + b) / 2) + (if 2e-6 < r then chord r (√(b + max ((c - y) ^ 2) ((d - y) ^ 2))) y a b c d 2 else if 2 = 0 then -500000 else 0) * (z - (c + d) / 2) ≤ -cap √(u + (z - y) ^ 2)
  generalize √(b+_)=R at *
  --> R : ℝ;  m : √(u + (z - y) ^ 2) ≤ R
  --> ⊢ (if 2e-6 < r then chord r R y a b c d 0 else if True then -500000 else 0) + (if 2e-6 < r then chord r R y a b c d 1 else if 1 = 0 then -500000 else 0) * (u - (a + b) / 2) + (if 2e-6 < r then chord r R y a b c d 2 else if 2 = 0 then -500000 else 0) * (z - (c + d) / 2) ≤ -cap √(u + (z - y) ^ 2)
  generalize √(u+_)=x at *
  --> x : ℝ;  e : x ^ 2 = u + (z - y) ^ 2;  l : r ≤ x;  m : x ≤ R  ⊢ … ≤ -cap x
  by_cases k:0.000002<r
  --> k : 2e-6 < r
  · simp only [if_pos k,cap,max_eq_left (k.le.trans l)]
    --> ⊢ chord r R y a b c d 0 + chord r R y a b c d 1 * (u - (a + b) / 2) + chord r R y a b c d 2 * (z - (c + d) / 2) ≤ -(1 / x)
    have : 0<r := by linarith
    have : 0<x := by linarith
    have : 0<R := by linarith
    trans (x^2-(r*r+r*R+R*R))/(r*R*(r+R))
    --> ⊢ … ≤ (x ^ 2 - (r * r + r * R + R * R)) / (r * R * (r + R))
    · norm_num [chord]; rw [e]; field_simp; /-> ⊢ (a + b) * 2 + (c + d - 2 * y) ^ 2 - 2 ^ 2 * (r * (r + R) + R ^ 2) + 2 * (2 * u - (a + b)) + 2 * (c + d - 2 * y) * (2 * z - (c + d)) ≤ 2 ^ 2 * (u + (z - y) ^ 2 - (r * (r + R) + R ^ 2)) -/ nlinarith [sq_nonneg (2*z-c-d)]
    --> ⊢ (x ^ 2 - (r * r + r * R + R * R)) / (r * R * (r + R)) ≤ -(1 / x)
    · have := mul_nonneg (mul_nonneg (sub_nonneg.2 l) (sub_nonneg.2 m)) (by positivity : 0≤x+r+R)
      --> this : 0 ≤ (x - r) * (R - x) * (x + r + R)
      field_simp; /-> ⊢ x * (x ^ 2 - (r * (r + R) + R ^ 2)) ≤ -(r * R * (r + R)) -/ linarith
  --> k : ¬2e-6 < r
  · have : cap x≤1/0.000002 := one_div_le_one_div_of_le (by norm_num) (le_max_right _ _)
    simp only [if_neg k]; norm_num at this ⊢; /-> this : cap x ≤ 500000  ⊢ cap x ≤ 500000 -/ exact this
lemma wid_pos (k) : 0<wid k := exp_pos _
lemma ZH_b (l) : 0≤ZH l ∧ ZH l≤9 := by unfold ZH; /-> ⊢ (0 ≤ if l = 0 then 4.2 else 0) ∧ (if l = 0 then 4.2 else 0) ≤ 9 -/ split_ifs <;> norm_num
lemma PH_b (l) : 0≤PH l := by unfold PH; /-> ⊢ 0 ≤ ↑(if l = 0 then 0 else 9) -/ split_ifs <;> norm_num
def Wk (l k:ℕ) (x:ℝ×ℝ) := ∑j∈range (nc l),cc l j*FF (wid k+cs l j) (x.1+(x.2-cz l j)^2)-FF (wid k+wid k) 0/2
def WW (l:ℕ) (x:ℝ×ℝ) := (range 901).sup' ⟨0,by simp⟩ fun k=>Wk l k x
@[fun_prop] lemma WW_c (l) : Continuous (WW l) := Continuous.finset_sup'_apply _ fun k _=>by unfold Wk; /-> ⊢ Continuous fun x => ∑ j ∈ range (nc l), cc l j * FF (wid k + cs l j) (x.1 + (x.2 - cz l j) ^ 2) - FF (wid k + wid k) 0 / 2 -/ fun_prop
lemma WW_ge (l k x) (h:k≤900) : Wk l k x≤WW l x := le_sup' (fun k=>Wk l k x) (mem_range.2 (by omega))
lemma WW_ex (l x) : ∃k,WW l x=Wk l k x := (exists_mem_eq_sup' _ (fun k=>Wk l k x)).imp fun _ h=>h.2
attribute [irreducible] WW
def VP (l:ℕ) (x:ℝ×ℝ) := WW l x-mu l+PH l*FF 0.0001 (x.1+(x.2- -1.921)^2)-(3*cap √(x.1+(x.2- -5.657)^2)+ZH l*cap √(x.1+(x.2- -1.921)^2)+6*cap √(x.1+(x.2-2.648)^2)+7*cap √(x.1+(x.2-0.43)^2))
@[fun_prop] lemma VP_c (l) : Continuous (VP l) := by unfold VP; /-> ⊢ Continuous fun x => WW l x - mu l + PH l * FF 1e-4 (x.1 + (x.2 - -1.921) ^ 2) - (3 * cap √(x.1 + (x.2 - -5.657) ^ 2) + ZH l * cap √(x.1 + (x.2 - -1.921) ^ 2) + 6 * cap √(x.1 + (x.2 - 2.648) ^ 2) + 7 * cap √(x.1 + (x.2 - 0.43) ^ 2)) -/ fun_prop
def CP (l) := ∀j<nc l,0≤cc l j ∧ 0<cs l j
lemma aff_le {l k} (C:CP l) (hk:k≤900) {a b u c d z:ℝ} (h:0≤a) (hu:u∈Icc a b) (hz:z∈Icc c d) : ev a b c d u z (aff l k a b c d)≤VP l (u,z) := by
  have A := fun y=>att_le h y hu hz
  --> A : ∀ (y : ℝ), ev a b c d u z (att y a b c d) ≤ -cap √(u + (z - y) ^ 2)
  have B := mul_le_mul_of_nonneg_left (rep_le (w:=0.0001) (by norm_num) (-1.921) a b u hz) (PH_b l)
  --> B : PH l * ev a b c d u z (rep 1e-4 (-1.921) a b c d) ≤ PH l * FF 1e-4 (u + (z - -1.921) ^ 2)
  have D := mul_le_mul_of_nonneg_left (A (-1.921)) (ZH_b l).1
  --> D : ZH l * ev a b c d u z (att (-1.921) a b c d) ≤ ZH l * -cap √(u + (z - -1.921) ^ 2)
  have S := sum_le_sum (s:=range (nc l)) fun j hj=>mul_le_mul_of_nonneg_left (rep_le (add_pos (wid_pos k) (C j (mem_range.1 hj)).2) (cz l j) a b u hz) (C j (mem_range.1 hj)).1
  --> S : ∑ i ∈ range (nc l), cc l i * ev a b c d u z (rep (wid k + cs l i) (cz l i) a b c d) ≤ ∑ i ∈ range (nc l), cc l i * FF (wid k + cs l i) (u + (z - cz l i) ^ 2)
  have W := WW_ge l k (u,z) hk
  --> W : Wk l k (u, z) ≤ WW l (u, z)
  simp only [ev,mul_add,sum_add_distrib,←mul_assoc,←sum_mul] at S
  --> S : ∑ x ∈ range (nc l), cc l x * rep (wid k + cs l x) (cz l x) a b c d 0 + (∑ i ∈ range (nc l), cc l i * rep (wid k + cs l i) (cz l i) a b c d 1) * (u - (a + b) / 2) + (∑ i ∈ range (nc l), cc l i * rep (wid k + cs l i) (cz l i) a b c d 2) * (z - (c + d) / 2) ≤ …
  simp only [ev,aff,VP,Wk,if_true,one_ne_zero,OfNat.ofNat_ne_zero,if_false] at A B D W ⊢
  --> A : ∀ (y : ℝ), att y a b c d 0 + att y a b c d 1 * (u - (a + b) / 2) + att y a b c d 2 * (z - (c + d) / 2) ≤ -cap √(u + (z - y) ^ 2)
  --> B : PH l * (rep 1e-4 (-1.921) a b c d 0 + rep 1e-4 (-1.921) a b c d 1 * (u - (a + b) / 2) + rep 1e-4 (-1.921) a b c d 2 * (z - (c + d) / 2)) ≤ …
  --> D : ZH l * (att (-1.921) a b c d 0 + att (-1.921) a b c d 1 * (u - (a + b) / 2) + att (-1.921) a b c d 2 * (z - (c + d) / 2)) ≤ ZH l * -cap √(u + (z - -1.921) ^ 2)
  --> W : ∑ x ∈ range (nc l), cc l x * FF (wid k + cs l x) (u + (z - cz l x) ^ 2) - FF (wid k + wid k) 0 / 2 ≤ WW l (u, z)
  --> ⊢ (long)
  linear_combination 3*A (-5.657)+6*A 2.648+7*A 0.43+B+D+S+W
lemma VP_out {l} (C:CP l) (m:mu l≤ -0.003) {u z:ℝ} (h:0≤u) (k:100000000≤u ∨ z≤ -10010 ∨ 10010≤z) : 0≤VP l (u,z) := by
  have A (y:ℝ) (a:-10≤y) (b:y≤10) : cap √(u+(z-y)^2)≤1/10000 := one_div_le_one_div_of_le (by norm_num) (le_max_of_le_left (le_sqrt_of_sq_le (by rcases k with k|k|k <;> nlinarith [sq_nonneg (z-y)])))
  have W := WW_ge l 900 (u,z) le_rfl
  --> W : Wk l 900 (u, z) ≤ WW l (u, z)
  have S := sum_nonneg (s:=range (nc l)) fun j hj=>mul_nonneg (C j (mem_range.1 hj)).1 (FF_pos (add_pos (wid_pos 900) (C j (mem_range.1 hj)).2) (u+(z-cz l j)^2)).le
  --> S : 0 ≤ ∑ i ∈ range (nc l), cc l i * FF (wid 900 + cs l i) (u + (z - cz l i) ^ 2)
  have B := mul_nonneg (PH_b l) (FF_pos (s:=0.0001) (by norm_num) (u+(z- -1.921)^2)).le
  --> B : 0 ≤ PH l * FF 1e-4 (u + (z - -1.921) ^ 2)
  have D := mul_le_mul_of_nonneg_left (A (-1.921) (by norm_num) (by norm_num)) (ZH_b l).1
  --> D : ZH l * cap √(u + (z - -1.921) ^ 2) ≤ ZH l * (1 / 10000)
  have E : FF (wid 900+wid 900) 0≤2/1/2000 := by
    have : (2:ℝ)^23≤wid 900 := (pow_le_pow_left₀ (by norm_num) (by linarith [add_one_le_exp 1] : 2≤exp 1) 23).trans_eq (by rw [←exp_nat_mul]; /-> ⊢ rexp (↑23 * 1) = wid 900 -/ norm_num [wid])
    rw [FF,B0_eq,show boys 0 (0/(wid 900+wid 900))=1 by simp [boys],mul_one]
    --> ⊢ 2 / √π / √(wid 900 + wid 900) ≤ 2 / 1 / 2000
    gcongr <;> apply le_sqrt_of_sq_le <;> linarith [two_le_pi]
  simp only [VP,Wk] at W ⊢
  --> W : ∑ x ∈ range (nc l), cc l x * FF (wid 900 + cs l x) (u + (z - cz l x) ^ 2) - FF (wid 900 + wid 900) 0 / 2 ≤ WW l (u, z)
  --> ⊢ 0 ≤ WW l (u, z) - mu l + PH l * FF 1e-4 (u + (z - -1.921) ^ 2) - (3 * cap √(u + (z - -5.657) ^ 2) + ZH l * cap √(u + (z - -1.921) ^ 2) + 6 * cap √(u + (z - 2.648) ^ 2) + 7 * cap √(u + (z - 0.43) ^ 2))
  linarith [A (-5.657) (by norm_num) (by norm_num),A 2.648 (by norm_num) (by norm_num),A 0.43 (by norm_num) (by norm_num),(ZH_b l).2]
lemma af1_eq {s p} (h:p<NN s) (t) : af1 s p t=af0 s p t := by
  unfold af1 af0 aff aff2
  congr 3
  --> ⊢ ∑ j ∈ range (nc (s / 3)), cc (s / 3) j * rep2 (BT p s j) (wid (ks s p) + cs (s / 3) j) (cz (s / 3) j) (ua s p) (ub s p) (za s p) (zb s p) t = ∑ j ∈ range (nc (s / 3)), cc (s / 3) j * rep (wid (ks s p) + cs (s / 3) j) (cz (s / 3) j) (ua s p) (ub s p) (za s p) (zb s p) t
  refine sum_congr rfl fun j hj=>?_
  --> j : ℕ;  hj : j ∈ range (nc (s / 3))
  --> ⊢ cc (s / 3) j * rep2 (BT p s j) (wid (ks s p) + cs (s / 3) j) (cz (s / 3) j) (ua s p) (ub s p) (za s p) (zb s p) t = cc (s / 3) j * rep (wid (ks s p) + cs (s / 3) j) (cz (s / 3) j) (ua s p) (ub s p) (za s p) (zb s p) t
  rw [BT,if_pos ⟨h,mem_range.1 hj⟩]
  --> ⊢ cc (s / 3) j * rep2 (B0 (((ua s p + ub s p) / 2 + ((za s p + zb s p) / 2 - cz (s / 3) j) ^ 2) / (wid (ks s p) + cs (s / 3) j))) (wid (ks s p) + cs (s / 3) j) (cz (s / 3) j) (ua s p) (ub s p) (za s p) (zb s p) t = …
  simp only [rep2,rp,FB,rep,FF,FD,B1,if_true,one_ne_zero,if_false]
structure Sec (s:ℕ) : Prop where
  f : Fac s
  c : CP (s/3)
  g : 0<nu s ∧ gU s 0=0 ∧ 100000000≤gU s (nu s) ∧ gZ s 0≤ -10010 ∧ 10010≤gZ s (nz s)
  p : ∀p<NN s,0≤ua s p ∧ 0<hU s p ∧ 0<hZ s p ∧ 0<tt p s ∧ 0<tU s p ∧ 0<tZ s p ∧ ks s p≤900
def IB (s:ℕ) := II (gU s 0) (gU s (nu s)) (gZ s 0) (gZ s (nz s))
def IC (s p:ℕ) := II (ua s p) (ub s p) (za s p) (zb s p)
def AC (s p:ℕ) := av (ua s p) (ub s p) (za s p) (zb s p)
lemma IC_sum (s) {f} (h:Continuous f) : ∑p∈range (NN s),IC s p f=IB s f := by
  have e (g:ℕ→ℕ→ℝ) (m n) : ∑p∈range (m*n),g (p/n) (p%n)=∑j∈range m,∑i∈range n,g j i := by
    simp only [sum_range]; rw [←Fintype.sum_prod_type']
    --> ⊢ ∑ i, g (↑i / n) (↑i % n) = ∑ x, g ↑x.1 ↑x.2
    exact Fintype.sum_equiv finProdFinEquiv.symm _ _ fun _=>rfl
  refine (e (fun j i=>II (gU s i) (gU s (i+1)) (gZ s j) (gZ s (j+1)) f) _ _).trans ?_
  --> ⊢ ∑ j ∈ range (nz s), ∑ i ∈ range (nu s), II (gU s i) (gU s (i + 1)) (gZ s j) (gZ s (j + 1)) f = IB s f
  unfold IB II
  --> ⊢ ∑ j ∈ range (nz s), ∑ i ∈ range (nu s), ∫ (z : ℝ) in gZ s j..gZ s (j + 1), ∫ (u : ℝ) in gU s i..gU s (i + 1), f (u, z) = ∫ (z : ℝ) in gZ s 0..gZ s (nz s), ∫ (u : ℝ) in gU s 0..gU s (nu s), f (u, z)
  rw [←intervalIntegral.sum_integral_adjacent_intervals (a:=gZ s) fun _ _=>Continuous.intervalIntegrable (by fun_prop) _ _]
  --> ⊢ … = ∑ k ∈ range (nz s), ∫ (x : ℝ) in gZ s k..gZ s (k + 1), ∫ (u : ℝ) in gU s 0..gU s (nu s), f (u, x)
  sc
  --> x✝ : x✝¹ ∈ range (nz s)
  --> ⊢ ∑ i ∈ range (nu s), ∫ (z : ℝ) in gZ s x✝¹..gZ s (x✝¹ + 1), … = ∫ (x : ℝ) in gZ s x✝¹..gZ s (x✝¹ + 1), …
  rw [←intervalIntegral.integral_finset_sum fun _ _=>Continuous.intervalIntegrable (by fun_prop) _ _]
  --> ⊢ ∫ (x : ℝ) in gZ s x✝¹..gZ s (x✝¹ + 1), ∑ i ∈ range (nu s), ∫ (u : ℝ) in gU s i..gU s (i + 1), f (u, x) = …
  congr 1; ext z
  --> z : ℝ
  --> ⊢ ∑ i ∈ range (nu s), ∫ (u : ℝ) in gU s i..gU s (i + 1), f (u, z) = ∫ (u : ℝ) in gU s 0..gU s (nu s), f (u, z)
  exact intervalIntegral.sum_integral_adjacent_intervals fun _ _=>Continuous.intervalIntegrable (by fun_prop) _ _
def LL (s k:ℕ) (f) := ∑p∈range (NN s),BB s k p*AC s p f
def bet (s k:ℕ) := ∑p∈range (NN s),BB s k p^2/(hU s p*hZ s p)
lemma Sec.v {s p} (S:Sec s) (h:p∈range (NN s)) : 0<hU s p*hZ s p := mul_pos (S.p p (mem_range.1 h)).2.1 (S.p p (mem_range.1 h)).2.2.1
lemma bet_nn {s} (S:Sec s) (k) : 0≤bet s k := sum_nonneg fun p h=>div_nonneg (sq_nonneg _) (S.v h).le
lemma LL_le {s f} (S:Sec s) (k) (h:Continuous f) : LL s k f^2≤bet s k*IB s fun x=>f x^2 := by
  trans bet s k*∑p∈range (NN s),hU s p*hZ s p*AC s p f^2
  --> ⊢ LL s k f ^ 2 ≤ bet s k * ∑ p ∈ range (NN s), hU s p * hZ s p * AC s p f ^ 2
  · refine sum_sq_le_sum_mul_sum_of_sq_le_mul _ (fun p h=>div_nonneg (sq_nonneg _) (S.v h).le) (fun p h=>mul_nonneg (S.v h).le (sq_nonneg _)) fun p h=>le_of_eq ?_
    --> p : ℕ;  h : p ∈ range (NN s)
    --> ⊢ (BB s k p * AC s p f) ^ 2 = BB s k p ^ 2 / (hU s p * hZ s p) * (hU s p * hZ s p * AC s p f ^ 2)
    have := S.v h
    --> this : 0 < hU s p * hZ s p
    generalize hU s p*hZ s p=v at *
    --> v : ℝ;  this : 0 < v  ⊢ (BB s k p * AC s p f) ^ 2 = BB s k p ^ 2 / v * (v * AC s p f ^ 2)
    field_simp
  --> ⊢ bet s k * ∑ p ∈ range (NN s), hU s p * hZ s p * AC s p f ^ 2 ≤ bet s k * IB s fun x => f x ^ 2
  rw [←IC_sum s (by fun_prop)]
  --> ⊢ … ≤ bet s k * ∑ p ∈ range (NN s), IC s p fun x => f x ^ 2
  refine mul_le_mul_of_nonneg_left (sum_le_sum fun p hp=>?_) (bet_nn S k)
  --> p : ℕ;  hp : p ∈ range (NN s)  ⊢ hU s p * hZ s p * AC s p f ^ 2 ≤ IC s p fun x => f x ^ 2
  obtain ⟨_,a,b,_⟩:=S.p p (mem_range.1 hp)
  --> left✝ : 0 ≤ ua s p;  a : 0 < hU s p;  b : 0 < hZ s p
  --> right✝ : 0 < tt p s ∧ 0 < tU s p ∧ 0 < tZ s p ∧ ks s p ≤ 900
  refine le_of_eq_of_le ?_ (Ijens (sub_pos.1 a) (sub_pos.1 b) h)
  --> ⊢ hU s p * hZ s p * AC s p f ^ 2 = II (ua s p) (ub s p) (za s p) (zb s p) f ^ 2 / (zb s p - za s p) / (ub s p - ua s p)
  simp only [AC,av,hU,hZ] at *; /-> a : 0 < ub s p - ua s p;  b : 0 < zb s p - za s p  ⊢ (ub s p - ua s p) * (zb s p - za s p) * (… / ((ub s p - ua s p) * (zb s p - za s p))) ^ 2 = II (ua s p) (ub s p) (za s p) (zb s p) f ^ 2 / (zb s p - za s p) / (ub s p - ua s p) -/ field_simp
lemma sector {s} (S:Sec s) {f e g j:ℝ×ℝ→ℝ} (cf:Continuous f) (ce:Continuous e) (cg:Continuous g) (cj:Continuous j)
    (G:∀a b,0≤a → a<b → ∀z,Good a b (4*a) (4*b) ((√b-√a)^2/8) (fun u=>f (u,z)) fun u=>e (u,z))
    (H:∀c d,c<d → ∀u,Good c d 1 1 ((d-c)^2/8) (fun z=>f (u,z)) fun z=>g (u,z))
    (J:∀u z,0≤u → 0≤j (u,z) ∧ ((s%3:ℕ):ℝ)^2*f (u,z)^2≤u*j (u,z)) :
    0≤IB s (fun x=>0.49995*(e x+g x+j x)+VP (s/3) x*f x^2)+∑k∈range (nk s),LL s k f^2 := by
  let x p := if p<NN s then AC s p f else 0
  let U (a:ℝ) p := (∫z in za s p..zb s p,f (a,z))/(zb s p-za s p)
  let Z (c:ℝ) p := (∫u in ua s p..ub s p,f (u,c))/(ub s p-ua s p)
  have n:=S.g.1
  --> n : 0 < nu s
  have d := discP S.f n x fun p h=>if_neg (by omega)
  --> d : 0 ≤ ∑ p ∈ range (NN s), dg s p * x p ^ 2 + ∑ p ∈ range (NN s), kU p s * (x p - x (p + 1)) ^ 2 + ∑ p ∈ range (NN s), kZ p s * (x p - x (p + nu s)) ^ 2 + ∑ k ∈ range (nk s), (∑ p ∈ range (NN s), BB s k p * x p) ^ 2
  have l (k) : ∑p∈range (NN s),BB s k p*x p=LL s k f := sum_congr rfl fun p h=>by simp [x,mem_range.1 h]
  have s1 := series (NN s) 1 (kU · s) (aL s) (aR s) x (fun p=>U (ua s p) p) (fun p=>U (ub s p) p) (fun p h=>by
    --> p : ℕ;  h : p < NN s  ⊢ 0 ≤ aL s p ∧ 0 < aR s p
    obtain ⟨a,b,_,_,_,_⟩:=S.p p h
    --> a : 0 ≤ ua s p;  b : 0 < hU s p;  left✝² : 0 < hZ s p;  left✝¹ : 0 < tt p s;  left✝ : 0 < tU s p
    --> right✝ : 0 < tZ s p ∧ ks s p ≤ 900
    have : 0<ub s p := a.trans_lt (sub_pos.1 b)
    unfold aL aR; constructor <;> positivity) (fun p h=>by
    --> p : ℕ;  h : p < NN s
    --> ⊢ kU p s = 0 ∨ p + 1 < NN s ∧ U (ub s p) p = U (ua s (p + 1)) (p + 1) ∧ kU p s = har (aR s p) (aL s (p + 1))
    unfold kU; split_ifs with k
    swap; /-> k : ¬(p + 1 < NN s ∧ p % nu s + 1 < nu s)  ⊢ 0 = 0 ∨ p + 1 < NN s ∧ U (ub s p) p = U (ua s (p + 1)) (p + 1) ∧ 0 = har (aR s p) (aL s (p + 1)) -/ exact .inl rfl
    --> k : p + 1 < NN s ∧ p % nu s + 1 < nu s
    --> ⊢ har (aR s p) (aL s (p + 1)) = 0 ∨ p + 1 < NN s ∧ … ∧ har (aR s p) (aL s (p + 1)) = har (aR s p) (aL s (p + 1))
    have := (Nat.div_mod_unique (a:=p+1) (d:=p/nu s) (c:=p%nu s+1) n).2 ⟨by linarith [Nat.mod_add_div p (nu s)],k.2⟩
    --> this : (p + 1) / nu s = p / nu s ∧ (p + 1) % nu s = p % nu s + 1
    exact .inr ⟨k.1,by simp only [U,ua,ub,za,zb,this.1,this.2],rfl⟩)
  --> s1 : ∑ p ∈ range (NN s), kU p s * (x p - x (p + 1)) ^ 2 ≤ ∑ p ∈ range (NN s), (aL s p * (x p - U (ua s p) p) ^ 2 + aR s p * (x p - U (ub s p) p) ^ 2)
  have s2 := series (NN s) (nu s) (kZ · s) (aZ s) (aZ s) x (fun p=>Z (za s p) p) (fun p=>Z (zb s p) p) (fun p h=>by
    --> p : ℕ;  h : p < NN s  ⊢ 0 ≤ aZ s p ∧ 0 < aZ s p
    obtain ⟨a,b,_,_,_,_,_⟩:=S.p p h
    --> a : 0 ≤ ua s p;  b : 0 < hU s p;  left✝³ : 0 < hZ s p;  left✝² : 0 < tt p s;  left✝¹ : 0 < tU s p
    --> left✝ : 0 < tZ s p;  right✝ : ks s p ≤ 900
    unfold aZ; constructor <;> positivity) (fun p h=>by
    --> p : ℕ;  h : p < NN s
    --> ⊢ kZ p s = 0 ∨ p + nu s < NN s ∧ Z (zb s p) p = Z (za s (p + nu s)) (p + nu s) ∧ kZ p s = har (aZ s p) (aZ s (p + nu s))
    unfold kZ; split_ifs with k
    swap; /-> k : ¬p + nu s < NN s  ⊢ 0 = 0 ∨ p + nu s < NN s ∧ Z (zb s p) p = Z (za s (p + nu s)) (p + nu s) ∧ 0 = har (aZ s p) (aZ s (p + nu s)) -/ exact .inl rfl
    --> k : p + nu s < NN s
    --> ⊢ har (aZ s p) (aZ s (p + nu s)) = 0 ∨ p + nu s < NN s ∧ … ∧ har (aZ s p) (aZ s (p + nu s)) = har (aZ s p) (aZ s (p + nu s))
    exact .inr ⟨k,by simp [Z,ua,ub,za,zb,Nat.add_div_right _ n],rfl⟩)
  --> s2 : ∑ p ∈ range (NN s), kZ p s * (x p - x (p + nu s)) ^ 2 ≤ ∑ p ∈ range (NN s), (aZ s p * (x p - Z (za s p) p) ^ 2 + aZ s p * (x p - Z (zb s p) p) ^ 2)
  simp only [l] at d
  --> d : 0 ≤ … + ∑ x ∈ range (nk s), LL s x f ^ 2
  refine d.trans ?_
  --> ⊢ ∑ p ∈ range (NN s), dg s p * x p ^ 2 + ∑ p ∈ range (NN s), kU p s * (x p - x (p + 1)) ^ 2 + ∑ p ∈ range (NN s), kZ p s * (x p - x (p + nu s)) ^ 2 + ∑ x ∈ range (nk s), LL s x f ^ 2 ≤ …
  grw [s1,s2]
  --> ⊢ … + ∑ p ∈ range (NN s), (aL s p * (x p - U (ua s p) p) ^ 2 + aR s p * (x p - U (ub s p) p) ^ 2) + ∑ p ∈ range (NN s), (aZ s p * (x p - Z (za s p) p) ^ 2 + aZ s p * (x p - Z (zb s p) p) ^ 2) + ∑ x ∈ range (nk s), LL s x f ^ 2 ≤ …
  rw [←IC_sum s (by fun_prop),←sum_add_distrib,←sum_add_distrib,add_le_add_iff_right]
  --> ⊢ ∑ x_1 ∈ range (NN s), (dg s x_1 * x x_1 ^ 2 + (aL s x_1 * (x x_1 - U (ua s x_1) x_1) ^ 2 + aR s x_1 * (x x_1 - U (ub s x_1) x_1) ^ 2) + (aZ s x_1 * (x x_1 - Z (za s x_1) x_1) ^ 2 + aZ s x_1 * (x x_1 - Z (zb s x_1) x_1) ^ 2)) ≤ ∑ p ∈ range (NN s), IC s p …
  refine sum_le_sum fun p hp=>?_
  --> p : ℕ;  hp : p ∈ range (NN s)
  --> ⊢ dg s p * x p ^ 2 + (aL s p * (x p - U (ua s p) p) ^ 2 + aR s p * (x p - U (ub s p) p) ^ 2) + (aZ s p * (x p - Z (za s p) p) ^ 2 + aZ s p * (x p - Z (zb s p) p) ^ 2) ≤ …
  rw [mem_range] at hp
  --> hp : p < NN s
  obtain ⟨a,b,c,t,tu,tz,k⟩:=S.p p hp
  --> a : 0 ≤ ua s p;  b : 0 < hU s p;  c : 0 < hZ s p;  t : 0 < tt p s;  tu : 0 < tU s p;  tz : 0 < tZ s p
  --> k : ks s p ≤ 900
  have b' : ua s p<ub s p := sub_pos.1 b
  have c' : za s p<zb s p := sub_pos.1 c
  have f1 := mul_le_mul_of_nonneg_left (flux b' c' cf ce (G _ _ a b')) tu.le
  --> f1 : tU s p * (2 * (zb s p - za s p) / (ub s p - ua s p) * (4 * ua s p * (av (ua s p) (ub s p) (za s p) (zb s p) f - (∫ (z : ℝ) in za s p..zb s p, f (ua s p, z)) / (zb s p - za s p)) ^ 2 + 4 * ub s p * (av (ua s p) (ub s p) (za s p) (zb s p) f - (∫ (z : ℝ) in za s p..zb s p, f (ub s p, z)) / (zb s p - za s p)) ^ 2)) ≤ tU s p * II (ua s p) (ub s p) (za s p) (zb s p) e
  have f2 := mul_le_mul_of_nonneg_left (flux (f:=fun x=>f (x.2,x.1)) (e:=fun x=>g (x.2,x.1)) c' b' (by fun_prop) (by fun_prop) (H _ _ c')) tz.le
  rw [Iswap b' c' cg,show av _ _ _ _ (fun x=>f (x.2,x.1))=AC s p f by rw [av,Iswap b' c' cf,mul_comm]; rfl] at f2
  --> f2 : tZ s p * (2 * (ub s p - ua s p) / (zb s p - za s p) * (1 * (AC s p f - (∫ (z : ℝ) in ua s p..ub s p, f ((za s p, z).2, (za s p, z).1)) / (ub s p - ua s p)) ^ 2 + 1 * (AC s p f - (∫ (z : ℝ) in ua s p..ub s p, f ((zb s p, z).2, (zb s p, z).1)) / (ub s p - ua s p)) ^ 2)) ≤ tZ s p * II (ua s p) (ub s p) (za s p) (zb s p) g
  have f3 := mul_le_mul_of_nonneg_left (poin2 b' c' cf ce cg (G _ _ a b') (H _ _ c')) (show 0≤gg s p from le_max_left _ _)
  --> f3 : gg s p * ((II (ua s p) (ub s p) (za s p) (zb s p) fun x => f x ^ 2) - (ub s p - ua s p) * (zb s p - za s p) * av (ua s p) (ub s p) (za s p) (zb s p) f ^ 2) ≤ gg s p * ((√(ub s p) - √(ua s p)) ^ 2 / 8 * II (ua s p) (ub s p) (za s p) (zb s p) e + (zb s p - za s p) ^ 2 / 8 * II (ua s p) (ub s p) (za s p) (zb s p) g)
  let w := 1/max ((ua s p+ub s p)/2) (1.5*(ub s p-ua s p))
  have f4 := (cellV (V:=fun x=>VP (s/3) x+0.49995*((s%3:ℕ):ℝ)^2*(2*w-x.1*w^2)) (v:=af p s 0) (α:=af p s 1) (β:=af p s 2) (G:=gg s p) b' c' cf (by fun_prop) t (le_max_right _ _) fun u hu z hz=>by
    --> u : ℝ;  hu : u ∈ Icc (ua s p) (ub s p);  z : ℝ;  hz : z ∈ Icc (za s p) (zb s p)
    --> ⊢ af p s 0 + af p s 1 * (u - (ua s p + ub s p) / 2) + af p s 2 * (z - (za s p + zb s p) / 2) ≤ VP (s / 3) (u, z) + 0.49995 * ↑(s % 3) ^ 2 * (2 * w - (u, z).1 * w ^ 2)
    have := aff_le S.c k a hu hz
    --> this : ev (ua s p) (ub s p) (za s p) (zb s p) u z (aff (s / 3) (ks s p) (ua s p) (ub s p) (za s p) (zb s p)) ≤ VP (s / 3) (u, z)
    simp only [ev,af,if_pos hp,af1_eq hp,af0,cen,w,if_true,one_ne_zero,OfNat.ofNat_ne_zero,OfNat.ofNat_ne_one,if_false] at this ⊢
    --> this : aff (s / 3) (ks s p) (ua s p) (ub s p) (za s p) (zb s p) 0 + aff (s / 3) (ks s p) (ua s p) (ub s p) (za s p) (zb s p) 1 * (u - (ua s p + ub s p) / 2) + aff (s / 3) (ks s p) (ua s p) (ub s p) (za s p) (zb s p) 2 * (z - (za s p + zb s p) / 2) ≤ VP (s / 3) (u, z)
    --> ⊢ (long)
    linear_combination this).trans (Imono (g:=fun x=>VP (s/3) x*f x^2+0.49995*j x) b' c' fun u hu z _=>by
    --> u : ℝ;  hu : u ∈ Icc (ua s p) (ub s p);  z : ℝ;  x✝ : z ∈ Icc (za s p) (zb s p)
    --> ⊢ (VP (s / 3) (u, z) + 0.49995 * ↑(s % 3) ^ 2 * (2 * w - (u, z).1 * w ^ 2)) * f (u, z) ^ 2 ≤ VP (s / 3) (u, z) * f (u, z) ^ 2 + 0.49995 * j (u, z)
    have u0:=a.trans hu.1
    --> u0 : 0 ≤ u
    obtain ⟨j1,j2⟩:=J u z u0
    --> j1 : 0 ≤ j (u, z);  j2 : ↑(s % 3) ^ 2 * f (u, z) ^ 2 ≤ u * j (u, z)
    have : ((s%3:ℕ):ℝ)^2*f (u,z)^2*(2*w-u*w^2)≤j (u,z) := by
      rcases le_total 0 (2*w-u*w^2) with h|h
      --> h : 0 ≤ 2 * w - u * w ^ 2
      · linear_combination mul_le_mul_of_nonneg_right j2 h+(1-u*w)^2*j1
      --> h : 2 * w - u * w ^ 2 ≤ 0
      · exact (mul_nonpos_of_nonneg_of_nonpos (by positivity) h).trans j1
    dsimp only; /-> ⊢ (VP (s / 3) (u, z) + 0.49995 * ↑(s % 3) ^ 2 * (2 * w - u * w ^ 2)) * f (u, z) ^ 2 ≤ … -/ linear_combination 0.49995*this)
  have f5 : IC s p (fun x=>0.49995*(e x+g x+j x)+VP (s/3) x*f x^2)=0.49995*(IC s p e+IC s p g)+IC s p (fun x=>VP (s/3) x*f x^2+0.49995*j x) := by unfold IC II; il; ring
  rw [f5]
  --> ⊢ … ≤ 0.49995 * (IC s p e + IC s p g) + IC s p fun x => VP (s / 3) x * f x ^ 2 + 0.49995 * j x
  simp only [x,if_pos hp,U,Z,IC,AC,dg,sqv,aL,aR,aZ,tU,tZ,pU,pZ,hU,hZ] at f1 f2 ⊢
  --> f1 : (0.49995 - gg s p * ((√(ub s p) - √(ua s p)) ^ 2 / 8)) * … ≤ (0.49995 - gg s p * ((√(ub s p) - √(ua s p)) ^ 2 / 8)) * …
  --> f2 : (0.49995 - gg s p * ((zb s p - za s p) ^ 2 / 8)) * (… * (1 * (av (ua s p) (ub s p) (za s p) (zb s p) f - (∫ (z : ℝ) in ua s p..ub s p, f (z, za s p)) / (ub s p - ua s p)) ^ 2 + 1 * (av (ua s p) (ub s p) (za s p) (zb s p) f - (∫ (z : ℝ) in ua s p..ub s p, f (z, zb s p)) / (ub s p - ua s p)) ^ 2)) ≤ (0.49995 - gg s p * ((zb s p - za s p) ^ 2 / 8)) * …
  --> ⊢ (long)
  linear_combination f1+f2+f3+f4
end
noncomputable section
open Real MeasureTheory Set
def ha (n:ℤ) (f:ℝ→ℝ) := ∫t in -π..π,f t*(cos (n*t)+sin (n*t))
lemma parse {f:ℝ→ℝ} (h:Continuous f) : HasSum (fun n=>ha n f^2) (2*π*∫t in -π..π,f t^2) := by
  have p : -π<π := by linarith [pi_pos]
  have c : Continuous fun t=>(f t:ℂ) := by fun_prop
  have a := hasSum_sq_fourierCoeffOn p ((memLp_two_iff_integrable_sq_norm c.aestronglyMeasurable).2 (Continuous.integrableOn_Ioc (by fun_prop)))
  --> a : HasSum (fun i => ‖fourierCoeffOn p (fun t => ↑(f t)) i‖ ^ 2) ((π - -π)⁻¹ • ∫ (x : ℝ) in -π..π, ‖↑(f x)‖ ^ 2)
  have e (n:ℤ) : fourierCoeffOn p (fun t=>(f t:ℂ)) n=(1/(2*π):ℝ)•((∫t in -π..π,f t*cos (n*t):ℝ)+(∫t in -π..π,-(f t*sin (n*t)):ℝ)*Complex.I) := by
    rw [fourierCoeffOn_eq_integral,←intervalIntegral.integral_ofReal,←intervalIntegral.integral_ofReal,←intervalIntegral.integral_mul_const,←intervalIntegral.integral_add (Continuous.intervalIntegrable (by fun_prop) _ _) (Continuous.intervalIntegrable (by fun_prop) _ _)]
    --> ⊢ (1 / (π - -π)) • ∫ (x : ℝ) in -π..π, (fourier (-n)) ↑x • ↑(f x) = (1 / (2 * π)) • ∫ (x : ℝ) in -π..π, ↑(f x * cos (↑n * x)) + ↑(-(f x * sin (↑n * x))) * Complex.I
    congr 1; /-> ⊢ 1 / (π - -π) = 1 / (2 * π) -/ ring
    --> ⊢ ∫ (x : ℝ) in -π..π, (fourier (-n)) ↑x • ↑(f x) = ∫ (x : ℝ) in -π..π, ↑(f x * cos (↑n * x)) + ↑(-(f x * sin (↑n * x))) * Complex.I
    congr 1; ext t
    --> t : ℝ  ⊢ (fourier (-n)) ↑t • ↑(f t) = ↑(f t * cos (↑n * t)) + ↑(-(f t * sin (↑n * t))) * Complex.I
    rw [fourier_coe_apply,show 2*π*Complex.I*(-n:ℤ)*t/(π- -π:ℝ)=(-(n*t))*Complex.I by have:=Complex.ofReal_ne_zero.2 pi_ne_zero; rw [sub_neg_eq_add,←two_mul]; push_cast; field_simp,Complex.exp_mul_I]
    --> ⊢ (Complex.cos (-(↑n * ↑t)) + Complex.sin (-(↑n * ↑t)) * Complex.I) • ↑(f t) = …
    simp; /-> ⊢ (Complex.cos (↑n * ↑t) + -(Complex.sin (↑n * ↑t) * Complex.I)) * ↑(f t) = ↑(f t) * Complex.cos (↑n * ↑t) + -(↑(f t) * Complex.sin (↑n * ↑t) * Complex.I) -/ ring
  have b := (a.add ((Equiv.neg ℤ).hasSum_iff.2 a))
  --> b : HasSum (fun b => ‖fourierCoeffOn p (fun t => ↑(f t)) b‖ ^ 2 + ((fun i => ‖fourierCoeffOn p (fun t => ↑(f t)) i‖ ^ 2) ∘ ⇑(Equiv.neg ℤ)) b) (((π - -π)⁻¹ • ∫ (x : ℝ) in -π..π, ‖↑(f x)‖ ^ 2) + (π - -π)⁻¹ • ∫ (x : ℝ) in -π..π, ‖↑(f x)‖ ^ 2)
  have k (n) : ha n f^2+ha (-n) f^2=8*π^2*‖fourierCoeffOn p (fun t=>(f t:ℂ)) n‖^2 := by
    rw [e,norm_smul,mul_pow,Complex.sq_norm,Complex.normSq_add_mul_I,norm_eq_abs,sq_abs,intervalIntegral.integral_neg]
    --> ⊢ ha n f ^ 2 + ha (-n) f ^ 2 = 8 * π ^ 2 * ((1 / (2 * π)) ^ 2 * ((∫ (t : ℝ) in -π..π, f t * cos (↑n * t)) ^ 2 + (-∫ (x : ℝ) in -π..π, f x * sin (↑n * x)) ^ 2))
    simp only [ha,Int.cast_neg,neg_mul,cos_neg,sin_neg,←sub_eq_add_neg,mul_add,mul_sub]; il; field_simp; /-> ⊢ (((∫ (x : ℝ) in -π..π, f x * cos (↑n * x)) + …) ^ 2 + ((∫ (x : ℝ) in -π..π, f x * cos (↑n * x)) - ∫ (x : ℝ) in -π..π, f x * sin (↑n * x)) ^ 2) * 2 ^ 2 = 8 * ((∫ (x : ℝ) in -π..π, f x * cos (↑n * x)) ^ 2 + (∫ (x : ℝ) in -π..π, f x * sin (↑n * x)) ^ 2) -/ ring
  have d := a.mul_left (8*π^2)
  --> d : HasSum (fun i => 8 * π ^ 2 * ‖fourierCoeffOn p (fun t => ↑(f t)) i‖ ^ 2) (8 * π ^ 2 * (π - -π)⁻¹ • ∫ (x : ℝ) in -π..π, ‖↑(f x)‖ ^ 2)
  simp only [←k] at d
  --> d : HasSum (fun i => ha i f ^ 2 + ha (-i) f ^ 2) (8 * π ^ 2 * (π - -π)⁻¹ • ∫ (x : ℝ) in -π..π, ‖↑(f x)‖ ^ 2)
  have s := (d.summable.of_nonneg_of_le (fun n=>sq_nonneg (ha n f)) fun n=>le_add_of_nonneg_right (sq_nonneg _)).hasSum
  --> s : HasSum (fun n => ha n f ^ 2) (∑' (b : ℤ), ha b f ^ 2)
  have u := d.unique (s.add ((Equiv.neg ℤ).hasSum_iff.2 s))
  --> u : 8 * π ^ 2 * (π - -π)⁻¹ • ∫ (x : ℝ) in -π..π, ‖↑(f x)‖ ^ 2 = ∑' (b : ℤ), ha b f ^ 2 + ∑' (b : ℤ), ha b f ^ 2
  simp only [Complex.norm_real,norm_eq_abs,sq_abs,smul_eq_mul,sub_neg_eq_add,←two_mul] at u
  --> u : 8 * π ^ 2 * ((2 * π)⁻¹ * ∫ (x : ℝ) in -π..π, f x ^ 2) = 2 * ∑' (b : ℤ), ha b f ^ 2
  rwa [show 2*π*∫t in -π..π,f t^2=∑'n,ha n f^2 by field_simp at u; /-> u : 8 * π * ∫ (x : ℝ) in -π..π, f x ^ 2 = 2 ^ 2 * ∑' (b : ℤ), ha b f ^ 2 -/ linarith]
lemma haD {f g:ℝ→ℝ} (d:∀t,HasDerivAt f (g t) t) (c:Continuous g) (p:f π=f (-π)) (n:ℤ) : ha (-n) g=n*ha n f := by
  have h : Continuous f := continuous_iff_continuousAt.2 fun x=>(d x).continuousAt
  have := intervalIntegral.integral_eq_sub_of_hasDerivAt (a:= -π) (b:=π) (f':=fun t=>g t*(cos ((-n:ℤ)*t)+sin ((-n:ℤ)*t))-n*(f t*(cos (n*t)+sin (n*t)))) (fun t _=>((d t).fun_mul (((hasDerivAt_id' t).const_mul (n:ℝ)).cos.fun_sub ((hasDerivAt_id' t).const_mul (n:ℝ)).sin)).congr_deriv (by simp; ring)) (Continuous.intervalIntegrable (by fun_prop) _ _)
  --> this : ∫ (y : ℝ) in -π..π, g y * (cos (↑(-n) * y) + sin (↑(-n) * y)) - ↑n * (f y * (cos (↑n * y) + sin (↑n * y))) = f π * (cos (↑n * π) - sin (↑n * π)) - f (-π) * (cos (↑n * -π) - sin (↑n * -π))
  il at this
  --> this : (∫ (x : ℝ) in -π..π, g x * (cos (↑(-n) * x) + sin (↑(-n) * x))) - ↑n * ∫ (x : ℝ) in -π..π, f x * (cos (↑n * x) + sin (↑n * x)) = …
  exact sub_eq_zero.1 (this.trans (by simp [p]))
lemma haP {f g:ℝ→ℝ→ℝ} (d:∀x t,HasDerivAt (f · t) (g x t) x) (h:Continuous fun p:ℝ×ℝ=>f p.1 p.2) (c:Continuous fun p:ℝ×ℝ=>g p.1 p.2) (n:ℤ) (x) : HasDerivAt (fun x=>ha n (f x)) (ha n (g x)) x := by
  have k : Continuous fun t:ℝ=>cos (n*t)+sin (n*t) := by fun_prop
  obtain ⟨C,b⟩:=((isCompact_closedBall x 1).prod (isCompact_uIcc (a:= -π) (b:=π))).exists_bound_of_continuousOn (c.mul (k.comp continuous_snd)).continuousOn
  --> C : ℝ
  --> b : ∀ x_1 ∈ Metric.closedBall x 1 ×ˢ uIcc (-π) π, ‖((fun p => g p.1 p.2) * (fun t => cos (↑n * t) + sin (↑n * t)) ∘ Prod.snd) x_1‖ ≤ C
  have F (x) := (h.comp (Continuous.prodMk_right x)).mul k
  --> F : ∀ (x : ℝ), Continuous (((fun p => f p.1 p.2) ∘ fun y => (x, y)) * fun t => cos (↑n * t) + sin (↑n * t))
  exact (intervalIntegral.hasDerivAt_integral_of_dominated_loc_of_deriv_le (F:=fun x t=>f x t*(cos (n*t)+sin (n*t))) (F':=fun x t=>g x t*(cos (n*t)+sin (n*t))) (bound:=fun _=>C) (Metric.closedBall_mem_nhds x one_pos) (.of_forall fun x=>(F x).aestronglyMeasurable) ((F x).intervalIntegrable _ _) ((c.comp (Continuous.prodMk_right x)).mul k).aestronglyMeasurable (.of_forall fun t ht y hy=>b (y,t) ⟨hy,uIoc_subset_uIcc ht⟩) (by simp) (.of_forall fun t _ y _=>(d y t).mul_const _)).2
lemma Iint {a b c d:ℝ} {f:ℝ×ℝ→ℝ} (h:Continuous f) : IntegrableOn f (Ioc a b×ˢIoc c d) := (h.continuousOn.integrableOn_compact (isCompact_Icc.prod isCompact_Icc)).mono_set (prod_mono Ioc_subset_Icc_self Ioc_subset_Icc_self)
lemma Iprod {a b c d:ℝ} {f:ℝ×ℝ→ℝ} (p:a<b) (q:c<d) (h:Continuous f) : II a b c d f=∫x in Ioc a b×ˢIoc c d,f x := by
  rw [←Iswap p q h]; simp only [II,intervalIntegral.integral_of_le p.le,intervalIntegral.integral_of_le q.le]
  --> ⊢ ∫ (z : ℝ) in Ioc a b, ∫ (u : ℝ) in Ioc c d, f (z, u) ∂volume ∂volume = …
  exact (setIntegral_prod f (Iint h)).symm
lemma Isum {a b c d:ℝ} (p:a<b) (q:c<d) {f g:ℤ→ℝ×ℝ→ℝ} {F G:ℝ×ℝ→ℝ} (h:∀x,HasSum (f · x) (F x)) (k:∀x,HasSum (g · x) (G x)) (l:∀n x,|f n x|≤g n x) (c1:∀n,Continuous (f n)) (c2:Continuous F) (c3:Continuous G) : HasSum (fun n=>II a b c d (f n)) (II a b c d F) := by
  simp only [Iprod p q (c1 _),Iprod p q c2]
  --> ⊢ HasSum (fun n => ∫ (x : ℝ × ℝ) in Ioc a b ×ˢ Ioc c d, f n x) (∫ (x : ℝ × ℝ) in Ioc a b ×ˢ Ioc c d, F x)
  exact hasSum_integral_of_dominated_convergence g (fun n=>(c1 n).aestronglyMeasurable) (fun n=>.of_forall (l n)) (.of_forall fun x=>(k x).summable) ((Iint c3).congr (.of_forall fun x=>(k x).tsum_eq.symm)) (.of_forall h)
def ee (k:Fin 3) : Space := EuclideanSpace.single k 1
def er (t:ℝ) := cos t•ee 0+sin t•ee 1
def et (t:ℝ) := (-sin t)•ee 0+cos t•ee 1
def cy (r z t:ℝ) := r•er t+z•ee 2
lemma cyl {g:Space→ℝ} (i:Integrable g) : HI (fun z=>∫p in Ioi (0:ℝ)×ˢIoo (-π) π,p.1*g (cy p.1 z p.2)) (∫x,g x) := by
  let e : Space≃ᵐℝ×ℝ×ℝ := (MeasurableEquiv.toLp 2 _).symm.trans ((MeasurableEquiv.piFinSuccAbove (fun _:Fin 3=>ℝ) 2).trans ((MeasurableEquiv.refl ℝ).prodCongr .finTwoArrow))
  have m : MeasurePreserving e := (((MeasurePreserving.id volume).prod (volume_preserving_finTwoArrow ℝ)).comp (volume_preserving_piFinSuccAbove (fun _:Fin 3=>ℝ) 2)).comp (PiLp.volume_preserving_ofLp _)
  have a := (HI.of i).mp m.symm
  --> a : HI (fun y => g (e.symm y)) (∫ (x : Space), g x)
  refine (HI.of a.1.integral_prod_left).cg (fun z=>?_) ((integral_prod _ a.1).symm.trans a.2)
  --> z : ℝ
  --> ⊢ ∫ (y : ℝ × ℝ), g (e.symm (z, y)) = ∫ (p : ℝ × ℝ) in Ioi 0 ×ˢ Ioo (-π) π, p.1 * g (cy p.1 z p.2)
  rw [←integral_comp_polarCoord_symm]
  --> ⊢ ∫ (p : ℝ × ℝ) in polarCoord.target, p.1 • g (e.symm (z, ↑polarCoord.symm p)) = …
  refine integral_congr_ae (.of_forall fun p=>congrArg (p.1*g ·) (e.symm_apply_eq.2 ?_))
  --> p : ℝ × ℝ  ⊢ (z, ↑polarCoord.symm p) = e (cy p.1 z p.2)
  change _=(cy p.1 z p.2 2,cy p.1 z p.2 0,cy p.1 z p.2 1)
  --> ⊢ (z, ↑polarCoord.symm p) = ((cy p.1 z p.2).ofLp 2, (cy p.1 z p.2).ofLp 0, (cy p.1 z p.2).ofLp 1)
  simp [cy,er,ee]
def uz (x:Space) : ℝ×ℝ := (x 0^2+x 1^2,x 2)
@[fun_prop] lemma uz_c : Continuous uz := by unfold uz; /-> ⊢ Continuous fun x => (x.ofLp 0 ^ 2 + x.ofLp 1 ^ 2, x.ofLp 2) -/ fun_prop
lemma uz_cy (r z t) : uz (cy r z t)=(r^2,z) := by simp [uz,cy,er,ee,mul_pow,←mul_add]
macro "fp" : tactic => `(tactic| (intros; (try simp only [ha,cy,er,et]); fun_prop))
lemma box_le {g:Space→ℝ} {b c d:ℝ} (p:0<b) (q:c<d) (h:Continuous g) (i:Integrable g) (o:∀x,uz x∉Iic b×ˢIoc c d → 0≤g x) : II 0 b c d (fun x=>∫t in -π..π,g (cy √x.1 x.2 t))≤2*∫x,g x := by
  have j := i.indicator (s:=uz⁻¹' (Iic b×ˢIoc c d)) (uz_c.measurable (measurableSet_Iic.prod measurableSet_Ioc))
  --> j : Integrable ((uz ⁻¹' Iic b ×ˢ Ioc c d).indicator g) volume
  have l := integral_mono j i fun x=>by unfold indicator; split_ifs with k; rfl; /-> x : Space;  k : x ∉ uz ⁻¹' Iic b ×ˢ Ioc c d  ⊢ 0 ≤ g x -/ exact o x k
  --> l : ∫ (x : Space), (uz ⁻¹' Iic b ×ˢ Ioc c d).indicator g x ≤ ∫ (x : Space), g x
  grw [←l]
  --> ⊢ … ≤ 2 * ∫ (x : Space), (uz ⁻¹' Iic b ×ˢ Ioc c d).indicator g x
  rw [←(cyl j).2,←integral_const_mul,II,intervalIntegral.integral_of_le q.le,←integral_indicator measurableSet_Ioc]
  --> ⊢ ∫ (x : ℝ), (Ioc c d).indicator (fun x => ∫ (u : ℝ) in 0..b, ∫ (t : ℝ) in -π..π, g (cy √(u, x).1 (u, x).2 t)) x ∂volume ≤ ∫ (a : ℝ), 2 * ∫ (p : ℝ × ℝ) in Ioi 0 ×ˢ Ioo (-π) π, p.1 * (uz ⁻¹' Iic b ×ˢ Ioc c d).indicator g (cy p.1 a p.2)
  apply le_of_eq; congr 1; ext z
  --> z : ℝ
  --> ⊢ (Ioc c d).indicator … z = 2 * ∫ (p : ℝ × ℝ) in Ioi 0 ×ˢ Ioo (-π) π, p.1 * (uz ⁻¹' Iic b ×ˢ Ioc c d).indicator g (cy p.1 z p.2)
  by_cases k:z∈Ioc c d
  swap; /-> k : z ∉ Ioc c d -/ simp [indicator,uz_cy,k,-mem_Ioc]
  --> k : z ∈ Ioc c d
  have pp : -π<π := by linarith [pi_pos]
  rw [indicator_of_mem k,setIntegral_eq_of_subset_of_forall_diff_eq_zero (s:=Ioc 0 √b×ˢIoo (-π) π) (measurableSet_Ioi.prod measurableSet_Ioo) (prod_mono Ioc_subset_Ioi_self le_rfl),setIntegral_congr_fun (measurableSet_Ioc.prod measurableSet_Ioo) (g:=fun p=>p.1*g (cy p.1 z p.2)),Measure.volume_eq_prod,setIntegral_prod _ ((Iint (by fp)).mono_set (prod_mono le_rfl Ioo_subset_Ioc_self))]
  --> ⊢ ∫ (u : ℝ) in 0..b, ∫ (t : ℝ) in -π..π, g (cy √(u, z).1 (u, z).2 t) = 2 * ∫ (x : ℝ) in Ioc 0 √b, ∫ (y : ℝ) in Ioo (-π) π, (x, y).1 * g (cy (x, y).1 z (x, y).2)
  · simp only [←integral_Ioc_eq_integral_Ioo,←intervalIntegral.integral_of_le pp.le,←intervalIntegral.integral_of_le (sqrt_nonneg b),intervalIntegral.integral_const_mul]
    --> ⊢ ∫ (u : ℝ) in 0..b, ∫ (t : ℝ) in -π..π, g (cy (√u) z t) = 2 * ∫ (x : ℝ) in 0..√b, x * ∫ (x_1 : ℝ) in -π..π, g (cy x z x_1)
    have := intervalIntegral.integral_comp_mul_deriv (a:=0) (b:=√b) (g:=fun u=>∫t in -π..π,g (cy √u z t)) (fun x _=>hasDerivAt_pow 2 x) (by fun_prop) (by fp)
    --> this : ∫ (x : ℝ) in 0..√b, ((fun u => ∫ (t : ℝ) in -π..π, g (cy (√u) z t)) ∘ fun x => x ^ 2) x * (↑2 * x ^ (2 - 1)) = ∫ (x : ℝ) in 0 ^ 2..√b ^ 2, ∫ (t : ℝ) in -π..π, g (cy (√x) z t)
    rw [sq_sqrt p.le,zero_pow two_ne_zero] at this
    --> this : … = ∫ (x : ℝ) in 0..b, ∫ (t : ℝ) in -π..π, g (cy (√x) z t)
    rw [←this,←intervalIntegral.integral_const_mul]
    --> ⊢ ∫ (x : ℝ) in 0..√b, ((fun u => ∫ (t : ℝ) in -π..π, g (cy (√u) z t)) ∘ fun x => x ^ 2) x * (↑2 * x ^ (2 - 1)) = ∫ (x : ℝ) in 0..√b, 2 * (x * …)
    refine intervalIntegral.integral_congr fun r hr=>?_
    --> r : ℝ;  hr : r ∈ uIcc 0 √b  ⊢ … r * (↑2 * r ^ (2 - 1)) = 2 * (r * ∫ (x : ℝ) in -π..π, g (cy r z x))
    rw [uIcc_of_le (sqrt_nonneg b)] at hr
    --> hr : r ∈ Icc 0 √b
    simp [sqrt_sq hr.1]; /-> ⊢ (∫ (t : ℝ) in -π..π, g (cy r z t)) * (2 * r) = 2 * (r * ∫ (t : ℝ) in -π..π, g (cy r z t)) -/ ring
  --> ⊢ EqOn (fun x => x.1 * (uz ⁻¹' Iic b ×ˢ Ioc c d).indicator g (cy x.1 z x.2)) (fun p => p.1 * g (cy p.1 z p.2)) (Ioc 0 √b ×ˢ Ioo (-π) π)
  · intro x hx; dsimp only; rw [indicator_of_mem]; rw [mem_preimage,uz_cy]; /-> x : ℝ × ℝ;  hx : x ∈ Ioc 0 √b ×ˢ Ioo (-π) π  ⊢ (x.1 ^ 2, z) ∈ Iic b ×ˢ Ioc c d -/ exact ⟨(le_sqrt' hx.1.1).1 hx.1.2,k⟩
  --> ⊢ ∀ x ∈ Ioi 0 ×ˢ Ioo (-π) π \ Ioc 0 √b ×ˢ Ioo (-π) π, x.1 * (uz ⁻¹' Iic b ×ˢ Ioc c d).indicator g (cy x.1 z x.2) = 0
  · intro x hx; rw [indicator_of_notMem,mul_zero]; rw [mem_preimage,uz_cy]; /-> x : ℝ × ℝ;  hx : x ∈ Ioi 0 ×ˢ Ioo (-π) π \ Ioc 0 √b ×ˢ Ioo (-π) π  ⊢ (x.1 ^ 2, z) ∉ Iic b ×ˢ Ioc c d -/ exact fun a=>hx.2 ⟨⟨hx.1.1,le_sqrt_of_sq_le a.1⟩,hx.1.2⟩
def CC : Submodule ℝ (Space→ℝ) where
  carrier := {f|Continuous f ∧ MemLp f 2 (volume:Measure Space)}
  add_mem' a b := ⟨a.1.add b.1,a.2.add b.2⟩
  zero_mem' := ⟨continuous_const,MemLp.zero⟩
  smul_mem' c _ a := ⟨a.1.const_smul c,a.2.const_smul c⟩
lemma riesz0 {E H:Type} [AddCommGroup E] [Module ℝ E] [NormedAddCommGroup H] [InnerProductSpace ℝ H] [CompleteSpace H] (l:E→ₗ[ℝ]ℝ) (e:E→ₗ[ℝ]H) {C:ℝ} (p:0≤C) (h:∀f,‖l f‖≤C*‖e f‖) : ∃b:H,‖b‖≤C ∧ ∀f,inner ℝ b (e f)=l f := …  -- left out, as it's proved elsewhere
lemma riesz (l:CC→ₗ[ℝ]ℝ) {C:ℝ} (p:0≤C) (h:∀f,l f^2≤C*∫x,f.1 x^2) : ∃b:Space→ℝ,Measurable b ∧ MemLp b 2 ∧ ∫x,b x^2≤C ∧ ∀f:CC,∫x,b x*f.1 x=l f := by
  let e : CC→ₗ[ℝ]Lp ℝ 2 (volume:Measure Space) := ⟨⟨fun f=>f.2.2.toLp _,fun _ _=>rfl⟩,fun _ _=>rfl⟩
  have a (f) : e f=ᵐ[volume]f.1 := f.2.2.coeFn_toLp
  have n (b:Lp ℝ 2 (volume:Measure Space)) : ‖b‖^2=∫x,b x^2 := by rw [←real_inner_self_eq_norm_sq,L2.inner_def]; /-> ⊢ ∫ (a : Space), inner ℝ (↑↑b a) (↑↑b a) = ∫ (x : Space), ↑↑b x ^ 2 -/ simp
  obtain ⟨b,u,v⟩:=riesz0 l e (sqrt_nonneg C) fun f=>abs_le_of_sq_le_sq (by
    --> f : ↥CC  ⊢ l f ^ 2 ≤ (√C * ‖e f‖) ^ 2
    rw [mul_pow,sq_sqrt p,n,integral_congr_ae ((a f).mono fun x hx=>congrArg (·^2) hx)]; exact h f) (by positivity)
  --> b : ↥(Lp ℝ 2 volume);  u : ‖b‖ ≤ √C;  v : ∀ (f : ↥CC), inner ℝ b (e f) = l f
  refine ⟨b,(Lp.stronglyMeasurable b).measurable,Lp.memLp b,by rw [←n]; exact (le_sqrt (norm_nonneg _) p).1 u,fun f=>?_⟩
  --> f : ↥CC  ⊢ ∫ (x : Space), ↑↑b x * ↑f x = l f
  rw [←v,L2.inner_def]; /-> ⊢ ∫ (x : Space), ↑↑b x * ↑f x = ∫ (a : Space), inner ℝ (↑↑b a) (↑↑(e f) a) -/ exact integral_congr_ae ((a f).mono fun x hx=>by simp [hx,mul_comm])
end
noncomputable section
open Real MeasureTheory Numerics Finset
def co (n:ℤ) (f:Space→ℝ) (x:ℝ×ℝ) := ha n fun t=>f (cy √x.1 x.2 t)
lemma co_c {f} (h:Continuous f) (n) : Continuous (co n f) := by unfold co; /-> ⊢ Continuous fun x => ha n fun t => f (cy (√x.1) x.2 t) -/ fp
structure Sys (l:ℕ) : Prop where
  s : ∀m<3,Sec (3*l+m)
  b : ∀m<3,IB (3*l+m)=IB (3*l)
  m : mu l≤ -0.003
  k : nk (3*l+2)=0
lemma Sys.c {l} (S:Sys l) : CP l := by simpa using (S.s 0 (by simp)).c
lemma Sec.u {s} (S:Sec s) : gU s 0<gU s (nu s) := by linarith [S.g.2.1,S.g.2.2.1]
lemma Sec.z {s} (S:Sec s) : gZ s 0<gZ s (nz s) := by linarith [S.g.2.2.2.1,S.g.2.2.2.2]
lemma Sec.box {s} (S:Sec s) {g:Space→ℝ} (h:Continuous g) (i:Integrable g) (o:∀x,100000000≤(uz x).1 ∨ (uz x).2≤ -10010 ∨ 10010≤(uz x).2 → 0≤g x) : IB s (fun x=>2*π*∫t in -π..π,g (cy √x.1 x.2 t))≤4*π*∫x,g x := by
  obtain ⟨_,a,b,c,d⟩:=S.g
  --> left✝ : 0 < nu s;  a : gU s 0 = 0;  b : 100000000 ≤ gU s (nu s);  c : gZ s 0 ≤ -10010
  --> d : 10010 ≤ gZ s (nz s)
  have := box_le (a▸S.u) S.z h i fun x hx=>o x (by contrapose! hx; /-> x : Space;  hx : (uz x).1 < 100000000 ∧ -10010 < (uz x).2 ∧ (uz x).2 < 10010  ⊢ uz x ∈ Set.Iic (gU s (nu s)) ×ˢ Set.Ioc (gZ s 0) (gZ s (nz s)) -/ exact ⟨hx.1.le.trans b,c.trans_lt hx.2.1,hx.2.2.le.trans d⟩)
  --> this : (II 0 (gU s (nu s)) (gZ s 0) (gZ s (nz s)) fun x => ∫ (t : ℝ) in -π..π, g (cy (√x.1) x.2 t)) ≤ 2 * ∫ (x : Space), g x
  simp only [IB,II,a,intervalIntegral.integral_const_mul] at this ⊢
  --> this : ∫ (z : ℝ) in gZ s 0..gZ s (nz s), ∫ (u : ℝ) in 0..gU s (nu s), ∫ (t : ℝ) in -π..π, g (cy (√u) z t) ≤ 2 * ∫ (x : Space), g x
  --> ⊢ 2 * π * ∫ (x : ℝ) in gZ s 0..gZ s (nz s), ∫ (x_1 : ℝ) in 0..gU s (nu s), ∫ (t : ℝ) in -π..π, g (cy (√x_1) x t) ≤ 4 * π * ∫ (x : Space), g x
  linear_combination 2*π*this
lemma Sec.rz {s} (S:Sec s) (n k) : ∃b:Space→ℝ,Measurable b ∧ MemLp b 2 ∧ ∫x,b x^2≤bet s k*(4*π) ∧ ∀f:CC,∫x,b x*f.1 x=LL s k (co n f.1) := by
  have p := bet_nn S k
  --> p : 0 ≤ bet s k
  refine riesz ⟨⟨fun f=>LL s k (co n f.1),?_⟩,?_⟩ (by positivity) ?_
  --> ⊢ ∀ (x y : ↥CC), LL s k (co n ↑(x + y)) = LL s k (co n ↑x) + LL s k (co n ↑y)
  · rintro ⟨f,a,_⟩ ⟨g,b,_⟩
    --> f : Space → ℝ;  a : Continuous f;  right✝¹ : MemLp f 2 volume;  g : Space → ℝ;  b : Continuous g
    --> right✝ : MemLp g 2 volume
    --> ⊢ LL s k (co n ↑(⟨f, ⋯⟩ + ⟨g, ⋯⟩)) = LL s k (co n ↑⟨f, ⋯⟩) + LL s k (co n ↑⟨g, ⋯⟩)
    change LL s k (co n fun x=>f x+g x)=LL s k (co n f)+LL s k (co n g)
    have u:=co_c a n; have v:=co_c b n
    --> u : Continuous (co n f);  v : Continuous (co n g)
    rw [show co n (fun x=>f x+g x)=fun x=>co n f x+co n g x by ext x; simp only [co,ha,add_mul]; /-> x : ℝ × ℝ  ⊢ ∫ (t : ℝ) in -π..π, f (cy (√x.1) x.2 t) * (cos (↑n * t) + sin (↑n * t)) + g (cy (√x.1) x.2 t) * (cos (↑n * t) + sin (↑n * t)) = (∫ (t : ℝ) in -π..π, f (cy (√x.1) x.2 t) * (cos (↑n * t) + sin (↑n * t))) + ∫ (t : ℝ) in -π..π, g (cy (√x.1) x.2 t) * (cos (↑n * t) + sin (↑n * t)) -/ exact iadd (by fp) (by fp)]
    --> ⊢ (LL s k fun x => co n f x + co n g x) = LL s k (co n f) + LL s k (co n g)
    generalize co n f=F at *; generalize co n g=G at *
    --> F : ℝ × ℝ → ℝ;  u : Continuous F;  G : ℝ × ℝ → ℝ;  v : Continuous G
    --> ⊢ (LL s k fun x => F x + G x) = LL s k F + LL s k G
    simp only [LL,←sum_add_distrib,AC,av,II]; sc; il; /-> x✝ : x✝¹ ∈ range (NN s)  ⊢ (long) -/ ring
  --> ⊢ ∀ (m : ℝ) (x : ↥CC), { toFun := fun f => LL s k (co n ↑f), map_add' := ⋯ }.toFun (m • x) = (RingHom.id ℝ) m • { toFun := fun f => LL s k (co n ↑f), map_add' := ⋯ }.toFun x
  · intro c f
    --> c : ℝ;  f : ↥CC  ⊢ … (c • f) = (RingHom.id ℝ) c • … f
    change LL s k (co n fun x=>c*f.1 x)=c*LL s k (co n f.1)
    simp only [LL,AC,av,II,co,ha,mul_assoc,intervalIntegral.integral_const_mul,mul_sum]; sc; ring
  --> ⊢ ∀ (f : ↥CC), { toFun := fun f => LL s k (co n ↑f), map_add' := ⋯, map_smul' := ⋯ } f ^ 2 ≤ bet s k * (4 * π) * ∫ (x : Space), ↑f x ^ 2
  rintro ⟨f,a,b⟩
  --> f : Space → ℝ;  a : Continuous f;  b : MemLp f 2 volume
  --> ⊢ … ⟨f, ⋯⟩ ^ 2 ≤ bet s k * (4 * π) * ∫ (x : Space), ↑⟨f, ⋯⟩ x ^ 2
  refine (LL_le S k (co_c a n)).trans ?_
  --> ⊢ (bet s k * IB s fun x => co n f x ^ 2) ≤ bet s k * (4 * π) * ∫ (x : Space), ↑⟨f, ⋯⟩ x ^ 2
  rw [mul_assoc]; refine mul_le_mul_of_nonneg_left (le_trans ?_ (S.box (g:=fun x=>f x^2) (by fun_prop) b.integrable_sq fun _ _=>sq_nonneg _)) p
  --> ⊢ (IB s fun x => co n f x ^ 2) ≤ IB s fun x => 2 * π * ∫ (t : ℝ) in -π..π, f (cy (√x.1) x.2 t) ^ 2
  exact Imono S.u S.z (fun u _ z _=>le_hasSum (parse (f:=fun t=>f (cy √u z t)) (by fp)) n fun _ _=>sq_nonneg _) ((co_c a n).pow 2) (by fp)
def sn (l:ℕ) (n:ℤ) := 3*l+min n.natAbs 2
def idx (l:ℕ) := ({0,1,-1}:Finset ℤ).sigma fun n=>range (nk (sn l n))
lemma oneb {l f} (S:Sys l) (h:ContDiff ℝ 1 f) (c:HasCompactSupport f) : 0≤4*π*(∫x,0.49995*∑k,pd f k x^2+VP l (uz x)*f x^2)+∑i∈idx l,LL (sn l i.1) i.2 (co i.1 f)^2 := by
  have cf:=h.continuous
  --> cf : Continuous f
  have cD:=h.continuous_fderiv one_ne_zero
  --> cD : Continuous (fderiv ℝ f)
  have dD x:=(h.differentiable one_ne_zero x).hasFDerivAt
  --> dD : ∀ (x : Space), HasFDerivAt f (fderiv ℝ f x) x
  have cp:=pd_c h
  --> cp : ∀ (k : Fin 3), Continuous (pd f k)
  have rot (x t) : fderiv ℝ f x (er t)^2+fderiv ℝ f x (ee 2)^2+fderiv ℝ f x (et t)^2=∑k,pd f k x^2 := by
    change _=∑k,fderiv ℝ f x (ee k)^2
    --> ⊢ … = ∑ k, (fderiv ℝ f x) (ee k) ^ 2
    simp only [er,et,map_add,map_smul,smul_eq_mul,Fin.sum_univ_three]
    --> ⊢ (cos t * (fderiv ℝ f x) (ee 0) + sin t * (fderiv ℝ f x) (ee 1)) ^ 2 + (fderiv ℝ f x) (ee 2) ^ 2 + (-sin t * (fderiv ℝ f x) (ee 0) + cos t * (fderiv ℝ f x) (ee 1)) ^ 2 = (fderiv ℝ f x) (ee 0) ^ 2 + (fderiv ℝ f x) (ee 1) ^ 2 + (fderiv ℝ f x) (ee 2) ^ 2
    linear_combination (fderiv ℝ f x (ee 0)^2+fderiv ℝ f x (ee 1)^2)*sin_sq_add_cos_sq t
  generalize fderiv ℝ f=D at cD dD rot
  --> D : Space → Space →L[ℝ] ℝ;  cD : Continuous D;  dD : ∀ (x : Space), HasFDerivAt f (D x) x
  --> rot : ∀ (x : Space) (t : ℝ), (D x) (er t) ^ 2 + (D x) (ee 2) ^ 2 + (D x) (et t) ^ 2 = ∑ k, pd f k x ^ 2
  have S0 : Sec (3*l) := S.s 0 (by simp)
  have P (x:ℝ×ℝ) (v:ℝ) := ((((parse (f:=fun t=>D (cy √x.1 x.2 t) (er t)) (by fp)).add (parse (f:=fun t=>D (cy √x.1 x.2 t) (ee 2)) (by fp))).add ((Equiv.neg ℤ).hasSum_iff.2 (parse (f:=fun t=>D (cy √x.1 x.2 t) (et t)) (by fp)))).mul_left 0.49995).add ((parse (f:=fun t=>f (cy √x.1 x.2 t)) (by fp)).mul_left v)
  simp only [Function.comp,Equiv.neg_apply] at P
  have A := Isum S0.u S0.z (fun x=>P x (VP l x)) (fun x=>P x |VP l x|) (fun n x=>(abs_add_le _ _).trans_eq (by rw [abs_of_nonneg (by positivity),abs_mul,abs_sq])) (by fp) (by fp) (by fp)
  have B : HasSum (fun n=>∑k∈range (nk (sn l n)),LL (sn l n) k (co n f)^2) (∑i∈idx l,LL (sn l i.1) i.2 (co i.1 f)^2) := by
    rw [idx,sum_sigma]
    --> ⊢ HasSum … (∑ a ∈ {0, 1, -1}, ∑ s ∈ range (nk (sn l a)), LL (sn l ⟨a, s⟩.fst) ⟨a, s⟩.snd (co ⟨a, s⟩.fst f) ^ 2)
    refine hasSum_sum_of_ne_finset_zero fun n hn=>?_
    --> n : ℤ;  hn : n ∉ {0, 1, -1}  ⊢ ∑ k ∈ range (nk (sn l n)), LL (sn l n) k (co n f) ^ 2 = 0
    simp at hn
    --> hn : ¬n = 0 ∧ ¬n = 1 ∧ ¬n = -1
    simp [show sn l n=3*l+2 by unfold sn; omega,S.k]
  refine ((A.add B).nonneg fun n=>?_).trans ?_
  --> n : ℤ
  --> ⊢ 0 ≤ (II (gU (3 * l) 0) (gU (3 * l) (nu (3 * l))) (gZ (3 * l) 0) (gZ (3 * l) (nz (3 * l))) fun x => 0.49995 * ((ha n fun t => (D (cy (√x.1) x.2 t)) (er t)) ^ 2 + (ha n fun t => (D (cy (√x.1) x.2 t)) (ee 2)) ^ 2 + (ha (-n) fun t => (D (cy (√x.1) x.2 t)) (et t)) ^ 2) + VP l x * (ha n fun t => f (cy (√x.1) x.2 t)) ^ 2) + ∑ k ∈ range (nk (sn l n)), LL (sn l n) k (co n f) ^ 2
  · have := sector (S.s (min n.natAbs 2) (by omega)) (co_c cf n) (e:=fun x=>ha n (fun t=>D (cy √x.1 x.2 t) (er t))^2) (g:=fun x=>ha n (fun t=>D (cy √x.1 x.2 t) (ee 2))^2) (j:=fun x=>ha (-n) (fun t=>D (cy √x.1 x.2 t) (et t))^2) (by fp) (by fp) (by fp) ?_ ?_ ?_
    --> this : 0 ≤ (IB (3 * l + min n.natAbs 2) fun x => 0.49995 * ((ha n fun t => (D (cy (√x.1) x.2 t)) (er t)) ^ 2 + (ha n fun t => (D (cy (√x.1) x.2 t)) (ee 2)) ^ 2 + (ha (-n) fun t => (D (cy (√x.1) x.2 t)) (et t)) ^ 2) + VP ((3 * l + min n.natAbs 2) / 3) x * co n f x ^ 2) + ∑ k ∈ range (nk (3 * l + min n.natAbs 2)), LL (3 * l + min n.natAbs 2) k (co n f) ^ 2
    · rw [S.b _ (by omega),show (3*l+min n.natAbs 2)/3=l by omega] at this; /-> this : 0 ≤ (IB (3 * l) fun x => … + VP l x * co n f x ^ 2) + … -/ exact this
    --> ⊢ ∀ (a b : ℝ), 0 ≤ a → a < b → ∀ (z : ℝ), Good a b (4 * a) (4 * b) ((√b - √a) ^ 2 / 8) (fun u => co n f (u, z)) fun u => (ha n fun t => (D (cy √(u, z).1 (u, z).2 t)) (er t)) ^ 2
    · intro a b p q z
      --> a b : ℝ;  p : 0 ≤ a;  q : a < b;  z : ℝ
      exact goodU p q (haP (f:=fun r t=>f (cy r z t)) (g:=fun r t=>D (cy r z t) (er t)) (fun r t=>(dD _).comp_hasDerivAt r ((((hasDerivAt_id' r).smul_const (er t)).add_const (z•ee 2)).congr_deriv (one_smul _ _))) (by fp) (by fp) n) (by fp)
    --> ⊢ ∀ (c d : ℝ), c < d → ∀ (u : ℝ), Good c d 1 1 ((d - c) ^ 2 / 8) (fun z => co n f (u, z)) fun z => (ha n fun t => (D (cy √(u, z).1 (u, z).2 t)) (ee 2)) ^ 2
    · intro a b p u
      --> a b : ℝ;  p : a < b;  u : ℝ  ⊢ Good a b 1 1 ((b - a) ^ 2 / 8) (fun z => co n f (u, z)) …
      exact good p (haP (f:=fun z t=>f (cy √u z t)) (g:=fun z t=>D (cy √u z t) (ee 2)) (fun z t=>(dD _).comp_hasDerivAt z ((((hasDerivAt_id' z).smul_const (ee 2)).const_add (√u•er t)).congr_deriv (one_smul _ _))) (by fp) (by fp) n) (by fp) (by fp) zero_le_one zero_le_one (by positivity) (fun _=>1) (fun _=>by ring) fun x _=>⟨by simp,by linear_combination sq_nonneg (2*x-a-b)/8⟩
    --> ⊢ ∀ (u z : ℝ), 0 ≤ u → 0 ≤ (ha (-n) fun t => (D (cy √(u, z).1 (u, z).2 t)) (et t)) ^ 2 ∧ ↑((3 * l + min n.natAbs 2) % 3) ^ 2 * co n f (u, z) ^ 2 ≤ u * (ha (-n) fun t => (D (cy √(u, z).1 (u, z).2 t)) (et t)) ^ 2
    · intro u z p
      --> u z : ℝ;  p : 0 ≤ u
      refine ⟨sq_nonneg _,?_⟩
      --> ⊢ ↑((3 * l + min n.natAbs 2) % 3) ^ 2 * co n f (u, z) ^ 2 ≤ u * (ha (-n) fun t => (D (cy √(u, z).1 (u, z).2 t)) (et t)) ^ 2
      have e := haD (f:=fun t=>f (cy √u z t)) (g:=fun t=>√u*D (cy √u z t) (et t)) (fun t=>((dD _).comp_hasDerivAt t (((((hasDerivAt_cos t).smul_const (ee 0)).add ((hasDerivAt_sin t).smul_const (ee 1))).const_smul √u).add_const (z•ee 2))).congr_deriv (map_smul _ _ _)) (by fp) (by simp [cy,er]) n
      --> e : (ha (-n) fun t => √u * (D (cy (√u) z t)) (et t)) = ↑n * ha n fun t => f (cy (√u) z t)
      have e2 : √u*ha (-n) (fun t=>D (cy √u z t) (et t))=n*co n f (u,z) := Eq.trans (by simp only [ha,mul_assoc,intervalIntegral.integral_const_mul]) e
      have e3 := congrArg (·^2) e2
      --> e3 : (√u * ha (-n) fun t => (D (cy (√u) z t)) (et t)) ^ 2 = (↑n * co n f (u, z)) ^ 2
      simp only [mul_pow,sq_sqrt p] at e3
      --> e3 : u * (ha (-n) fun t => (D (cy (√u) z t)) (et t)) ^ 2 = ↑n ^ 2 * co n f (u, z) ^ 2
      dsimp only; rw [e3,←sq_abs (n:ℝ),←Int.cast_abs,←Nat.cast_natAbs]; gcongr; /-> ⊢ (3 * l + min n.natAbs 2) % 3 ≤ n.natAbs -/ omega
  rw [add_le_add_iff_right]
  --> ⊢ (II (gU (3 * l) 0) (gU (3 * l) (nu (3 * l))) (gZ (3 * l) 0) (gZ (3 * l) (nz (3 * l))) fun x => 0.49995 * (((2 * π * ∫ (t : ℝ) in -π..π, (D (cy (√x.1) x.2 t)) (er t) ^ 2) + 2 * π * ∫ (t : ℝ) in -π..π, (D (cy (√x.1) x.2 t)) (ee 2) ^ 2) + 2 * π * ∫ (t : ℝ) in -π..π, (D (cy (√x.1) x.2 t)) (et t) ^ 2) + VP l x * (2 * π * ∫ (t : ℝ) in -π..π, f (cy (√x.1) x.2 t) ^ 2)) ≤ 4 * π * …
  refine le_trans ?_ (S0.box (g:=fun x=>0.49995*∑k,pd f k x^2+VP l (uz x)*f x^2) (by fun_prop) (((pd_i h c).const_mul _).add (Continuous.integrable_of_hasCompactSupport (by fun_prop) (cml c))) fun x hx=>?_)
  --> ⊢ … ≤ IB (3 * l) fun x => 2 * π * ∫ (t : ℝ) in -π..π, 0.49995 * ∑ k, pd f k (cy (√x.1) x.2 t) ^ 2 + VP l (uz (cy (√x.1) x.2 t)) * f (cy (√x.1) x.2 t) ^ 2
  · refine Imono S0.u S0.z (fun u hu z _=>le_of_eq ?_) (by fp) (by fp)
    --> u : ℝ;  hu : u ∈ Set.Icc (gU (3 * l) 0) (gU (3 * l) (nu (3 * l)));  z : ℝ
    --> x✝ : z ∈ Set.Icc (gZ (3 * l) 0) (gZ (3 * l) (nz (3 * l)))  ⊢ (long)
    simp only [uz_cy,sq_sqrt (S0.g.2.1▸hu.1),←fun t=>rot (cy √u z t) t]
    simp only [cy,er,et]; il; ring
  --> x : Space;  hx : 100000000 ≤ (uz x).1 ∨ (uz x).2 ≤ -10010 ∨ 10010 ≤ (uz x).2
  --> ⊢ 0 ≤ 0.49995 * ∑ k, pd f k x ^ 2 + VP l (uz x) * f x ^ 2
  · have : 0≤VP l (uz x) := VP_out S.c S.m (by positivity) hx
    positivity
def nuc (y:ℝ) : Space := !₂[0,0,y]
lemma nuc_sq (x y) : (uz x).1+((uz x).2-y)^2=‖x-nuc y‖^2 := by simp [ns3,uz,nuc]
def VC (l:ℕ) (x:Space) := WW l (uz x)-mu l+PH l*(1/‖x-nuc (-1.921)‖)-(3*(1/‖x-nuc (-5.657)‖)+ZH l*(1/‖x-nuc (-1.921)‖)+6*(1/‖x-nuc 2.648‖)+7*(1/‖x-nuc 0.43‖))
lemma uncap {f} (l) (h:ContDiff ℝ 1 f) (c:HasCompactSupport f) : ∫x,0.49995*∑k,pd f k x^2+VP l (uz x)*f x^2≤∫x,1/2*∑k,pd f k x^2+VC l x*f x^2 := by
  have cf:=h.continuous
  --> cf : Continuous f
  have I (v:Space→ℝ) (k:Continuous v) := HI.of (Continuous.integrable_of_hasCompactSupport (f:=fun x=>v x*f x^2) (by fun_prop) (cml c))
  --> I : ∀ (v : Space → ℝ), Continuous v → HI (fun x => v x * f x ^ 2) (∫ (x : Space), v x * f x ^ 2)
  have C (y) := HI.of (coul_int (f:=fun x=>f x^2) (by fun_prop) (csq c) (nuc y))
  --> C : ∀ (y : ℝ), HI (fun x => 1 / ‖x - nuc y‖ * f x ^ 2) (∫ (x : Space), 1 / ‖x - nuc y‖ * f x ^ 2)
  have D (y) := (C y).sub (I (fun x=>cap ‖x-nuc y‖) (by fun_prop))
  --> D : ∀ (y : ℝ), HI (fun x => 1 / ‖x - nuc y‖ * f x ^ 2 - cap ‖x - nuc y‖ * f x ^ 2) ((∫ (x : Space), 1 / ‖x - nuc y‖ * f x ^ 2) - ∫ (x : Space), cap ‖x - nuc y‖ * f x ^ 2)
  have T := HI.of (pd_i h c)
  --> T : HI (fun x => ∑ k, pd f k x ^ 2) (∫ (x : Space), ∑ k, pd f k x ^ 2)
  have t := T.nn fun _=>by positivity
  --> t : 0 ≤ ∫ (x : Space), ∑ k, pd f k x ^ 2
  have R := I (fun x=>FF 0.0001 (‖x-nuc (-1.921)‖^2)) (by fun_prop)
  --> R : HI (fun x => FF 1e-4 (‖x - nuc (-1.921)‖ ^ 2) * f x ^ 2) (∫ (x : Space), FF 1e-4 (‖x - nuc (-1.921)‖ ^ 2) * f x ^ 2)
  have r := R.lea (C (-1.921)) ((volume.ae_ne (nuc (-1.921))).mono fun x hx=>mul_le_mul_of_nonneg_right (FF_le (by norm_num) (norm_pos_iff.2 (sub_ne_zero.2 hx))) (sq_nonneg _))
  --> r : ∫ (x : Space), FF 1e-4 (‖x - nuc (-1.921)‖ ^ 2) * f x ^ 2 ≤ ∫ (x : Space), 1 / ‖x - nuc (-1.921)‖ * f x ^ 2
  have A := ((((HI.of ((T.mul 0.49995).add (I (fun x=>VP l (uz x)) (by fun_prop))).1).add (T.mul 0.00005)).add (((C (-1.921)).sub R).mul (PH l))).sub (((((D (-5.657)).mul 3).add ((D (-1.921)).mul (ZH l))).add ((D 2.648).mul 6)).add ((D 0.43).mul 7))).cg (g:=fun x=>1/2*∑k,pd f k x^2+VC l x*f x^2) (fun x=>by simp only [VP,VC,nuc_sq,sqrt_sq (norm_nonneg _)]; ring) rfl
  rw [A.2]
  have H := fun y=>hardy2 h c (nuc y)
  --> H : ∀ (y : ℝ), ∫ (x : Space), 1 / ‖x - nuc y‖ * f x ^ 2 ≤ (∫ (x : Space), cap ‖x - nuc y‖ * f x ^ 2) + 2e-6 * ∫ (x : Space), ∑ k, pd f k x ^ 2
  --> ⊢ (long)
  linear_combination 3*H (-5.657)+6*H 2.648+7*H 0.43+mul_le_mul_of_nonneg_left (H (-1.921)) (ZH_b l).1+mul_le_mul_of_nonneg_left r (PH_b l)+0.000002*mul_le_mul_of_nonneg_left (ZH_b l).2 t
lemma onsager {l N} (C:CP l) (x:Fin N→Space) (h:∀i j,i≠j → x i≠x j) : 2*∑i,WW l (uz (x i))-JJ l≤∑i,∑j,1/‖x j-x i‖ := by
  choose k hk using fun i=>WW_ex l (uz (x i))
  --> k : Fin N → ℕ;  hk : ∀ (i : Fin N), WW l (uz (x i)) = Wk l (k i) (uz (x i))
  have P := FF_psd (univ.disjSum (range (nc l))) (Sum.elim (fun _=>1) fun j=> -cc l j) (Sum.elim (fun i=>wid (k i)) (cs l)) (Sum.elim x fun j=>nuc (cz l j)) (by rintro (i|j) m; exact wid_pos _; /-> j : ℕ;  m : Sum.inr j ∈ univ.disjSum (range (nc l))  ⊢ 0 < Sum.elim (fun i => wid (k i)) (cs l) (Sum.inr j) -/ exact (C j (by simpa using m)).2)
  --> P : 0 ≤ ∑ i ∈ univ.disjSum (range (nc l)), ∑ j ∈ univ.disjSum (range (nc l)), Sum.elim (fun x => 1) (fun j => -cc l j) i * Sum.elim (fun x => 1) (fun j => -cc l j) j * FF (Sum.elim (fun i => wid (k i)) (cs l) i + Sum.elim (fun i => wid (k i)) (cs l) j) (‖Sum.elim x (fun j => nuc (cz l j)) i - Sum.elim x (fun j => nuc (cz l j)) j‖ ^ 2)
  have n (a b) : ‖nuc a-nuc b‖^2=(a-b)^2 := by simp [ns3,nuc]
  simp only [sum_disjSum,Sum.elim_inl,Sum.elim_inr,sum_add_distrib,one_mul,mul_one,neg_mul,mul_neg,neg_neg,sum_neg_distrib,n] at P
  --> P : 0 ≤ ∑ x_1, ∑ x_2, FF (wid (k x_1) + wid (k x_2)) (‖x x_1 - x x_2‖ ^ 2) + -∑ x_1 ∈ range (nc l), ∑ x_2, cc l x_1 * FF (cs l x_1 + wid (k x_2)) (‖nuc (cz l x_1) - x x_2‖ ^ 2) + -(∑ x_1, ∑ x_2 ∈ range (nc l), cc l x_2 * FF (wid (k x_1) + cs l x_2) (‖x x_1 - nuc (cz l x_2)‖ ^ 2) + -∑ x ∈ range (nc l), ∑ x_1 ∈ range (nc l), cc l x * cc l x_1 * FF (cs l x + cs l x_1) ((cz l x - cz l x_1) ^ 2))
  have e : ∑j∈range (nc l),∑i,cc l j*FF (cs l j+wid (k i)) (‖nuc (cz l j)-x i‖^2)=∑i,∑j∈range (nc l),cc l j*FF (wid (k i)+cs l j) (‖x i-nuc (cz l j)‖^2) := by rw [sum_comm]; sc; sc; /-> x✝³ : Fin N;  x✝² : x✝³ ∈ univ;  x✝ : x✝¹ ∈ range (nc l)  ⊢ cc l x✝¹ * FF (cs l x✝¹ + wid (k x✝³)) (‖nuc (cz l x✝¹) - x x✝³‖ ^ 2) = cc l x✝¹ * FF (wid (k x✝³) + cs l x✝¹) (‖x x✝³ - nuc (cz l x✝¹)‖ ^ 2) -/ rw [add_comm,norm_sub_rev]
  have b : ∑i,∑j,FF (wid (k i)+wid (k j)) (‖x i-x j‖^2)≤∑i,∑j,(1/‖x j-x i‖+if i=j then FF (wid (k i)+wid (k i)) 0 else 0) := by
    refine sum_le_sum fun i _=>sum_le_sum fun j _=>?_
    --> i : Fin N;  x✝¹ : i ∈ univ;  j : Fin N;  x✝ : j ∈ univ  ⊢ … ≤ 1 / ‖x j - x i‖ + …
    split_ifs with a; /-> a : i = j  ⊢ FF (wid (k i) + wid (k j)) (‖x i - x j‖ ^ 2) ≤ 1 / ‖x j - x i‖ + FF (wid (k i) + wid (k i)) 0 -/ simp [a]
    --> a : ¬i = j  ⊢ FF (wid (k i) + wid (k j)) (‖x i - x j‖ ^ 2) ≤ 1 / ‖x j - x i‖ + 0
    rw [add_zero,norm_sub_rev (x j)]; /-> ⊢ FF (wid (k i) + wid (k j)) (‖x i - x j‖ ^ 2) ≤ 1 / ‖x i - x j‖ -/ exact FF_le (add_pos (wid_pos _) (wid_pos _)) (norm_pos_iff.2 (sub_ne_zero.2 (h i j a)))
  simp only [sum_add_distrib,sum_ite_eq,mem_univ,if_true] at b
  --> b : … ≤ ∑ x_1, ∑ x_2, 1 / ‖x x_2 - x x_1‖ + ∑ x, FF (wid (k x) + wid (k x)) 0
  simp only [hk,Wk,nuc_sq,sum_sub_distrib,JJ,←sum_div]; /-> ⊢ 2 * (∑ x_1, ∑ x_2 ∈ range (nc l), cc l x_2 * FF (wid (k x_1) + cs l x_2) (‖x x_1 - nuc (cz l x_2)‖ ^ 2) - (∑ i, FF (wid (k i) + wid (k i)) 0) / 2) - ∑ i ∈ range (nc l), ∑ j ∈ range (nc l), cc l i * cc l j * FF (cs l i + cs l j) ((cz l i - cz l j) ^ 2) ≤ ∑ i, ∑ j, 1 / ‖x j - x i‖ -/ linarith
end
noncomputable section
open Real MeasureTheory Finset
abbrev Cf (n:ℕ) := Fin n→Space
variable {n:ℕ}
def ins (i:Fin (n+1)) (y:Space) (r:Cf n) : Cf (n+1) := i.insertNth y r
@[simp] lemma ins_s (i:Fin (n+1)) (y r) : ins i y r i=y := by simp [ins]
@[simp] lemma ins_a (i:Fin (n+1)) (y r j) : ins i y r (i.succAbove j)=r j := by simp [ins]
lemma ins_u (i:Fin (n+1)) (y r) : ins i y r=Function.update (ins i 0 r) i y := by simp [ins]
lemma ins_c (i:Fin (n+1)) : Continuous fun p:Space×Cf n=>ins i p.1 p.2 := by unfold ins; fun_prop
lemma HI.sl {f:Cf (n+1)→ℝ} {a} (h:HI f a) (i) : HI (fun r=>∫y,f (ins i y r)) a := by
  have k := h.mp (volume_preserving_piFinSuccAbove (fun _=>Space) i).symm
  exact ⟨k.1.integral_prod_right,(integral_prod_symm _ k.1).symm.trans k.2⟩
lemma HI.pr {X Y:Type} [MeasureSpace X] [MeasureSpace Y] [SFinite (volume:Measure X)] [SFinite (volume:Measure Y)] {f:X→ℝ} {g:Y→ℝ} {a b} (h:HI f a) (k:HI g b) : HI (fun p:X×Y=>f p.1*g p.2) (a*b) :=
  ⟨h.1.mul_prod k.1,by rw [←h.2,←k.2]; exact integral_prod_mul f g⟩
lemma HI.one {f:Space→ℝ} {g:Cf n→ℝ} {a b} (h:HI f a) (k:HI g b) (i) : HI (fun x:Cf (n+1)=>f (x i)*g fun j=>x (i.succAbove j)) (a*b) :=
  (h.pr k).mp (volume_preserving_piFinSuccAbove (fun _=>Space) i)
lemma HI.pi {f:Fin n→Space→ℝ} {a:Fin n→ℝ} (h:∀i,HI (f i) (a i)) : HI (fun x:Cf n=>∏i,f i (x i)) (∏i,a i) := …  -- left out, as it's much like another proof
lemma HI.two {f:Space×Space→ℝ} {g:Cf n→ℝ} {a b} (h:HI f a) (k:HI g b) (i) (j:Fin (n+1)) : HI (fun x:Cf (n+2)=>f (x i,x (i.succAbove j))*g fun m=>x (i.succAbove (j.succAbove m))) (a*b) := by
  have u := (h.pr k).mp (volume_preserving_prodAssoc).symm
  --> u : HI (fun y => f (MeasurableEquiv.prodAssoc.symm y).1 * g (MeasurableEquiv.prodAssoc.symm y).2) (a * b)
  have v := u.mp (e:=(MeasurableEquiv.refl Space).prodCongr (MeasurableEquiv.piFinSuccAbove (fun _=>Space) j)) ((MeasurePreserving.id volume).prod (volume_preserving_piFinSuccAbove (fun _=>Space) j))
  --> v : HI (fun y => f (MeasurableEquiv.prodAssoc.symm (((MeasurableEquiv.refl Space).prodCongr (MeasurableEquiv.piFinSuccAbove (fun x => Space) j)) y)).1 * g (MeasurableEquiv.prodAssoc.symm (((MeasurableEquiv.refl Space).prodCongr (MeasurableEquiv.piFinSuccAbove (fun x => Space) j)) y)).2) (a * b)
  exact v.mp (volume_preserving_piFinSuccAbove (fun _=>Space) i)
lemma gn_HI {s:ℝ} (h:0<s) (A) : HI (gn s A) 1 := ⟨gn_int h A,gn_one h A⟩
lemma domI {f v:Cf n→ℝ} (h:Continuous f) (k:HasCompactSupport f) {a} (i:HI (fun x=>v x*∏j,gn 1 0 (x j)) a) : Integrable fun x=>v x*f x^2 := by
  have p (x:Cf n) : 0<∏j,gn 1 0 (x j) := prod_pos fun _ _=>gn_pos one_pos _ _
  obtain ⟨C,c⟩:=dom (f:=fun x=>f x^2) (by fun_prop) (csq k) (by fun_prop) p
  --> C : ℝ;  c : ∀ (x : Cf n), ‖f x ^ 2 / ∏ j, gn 1 0 (x j)‖ ≤ C
  refine (i.1.bdd_mul (Measurable.aestronglyMeasurable (by fun_prop)) (.of_forall c)).congr (.of_forall fun x=>?_)
  --> x : Cf n
  --> ⊢ (fun x => (f x ^ 2 / ∏ j, gn 1 0 (x j)) * (v x * ∏ j, gn 1 0 (x j))) x = (fun x => v x * f x ^ 2) x
  have := p x
  --> this : 0 < ∏ j, gn 1 0 (x j)
  dsimp; /-> ⊢ (f x ^ 2 / ∏ j, gn 1 0 (x j)) * (v x * ∏ j, gn 1 0 (x j)) = v x * f x ^ 2 -/ field_simp
lemma int1 {f:Cf (n+1)→ℝ} (h:Continuous f) (k:HasCompactSupport f) (i A) : Integrable fun x:Cf (n+1)=>1/‖x i-A‖*f x^2 :=
  domI h k (((gn_coul one_pos 0 A).one (HI.pi fun _=>gn_HI one_pos 0) i).cg (fun x=>by rw [Fin.prod_univ_succAbove _ i]; ring) rfl)
lemma int2 {f:Cf (n+2)→ℝ} (h:Continuous f) (k:HasCompactSupport f) (i j) : Integrable fun x:Cf (n+2)=>1/‖x j-x i‖*f x^2 := by
  by_cases e:j=i; simp [e]
  obtain ⟨j,rfl⟩:=Fin.exists_succAbove_eq e
  exact domI h k (((gn_eri one_pos one_pos 0 0).two (HI.pi fun _=>gn_HI one_pos 0) i j).cg (fun x=>by rw [Fin.prod_univ_succAbove _ i,Fin.prod_univ_succAbove _ j]; ring) rfl)
lemma ae_dist : ∀ᵐx:Cf n,∀i j,i≠j → x i≠x j := by
  simp only [ae_all_iff]; intro i j h
  have := Measure.addHaar_submodule (volume:Measure (Cf n)) (LinearMap.eqLocus (LinearMap.proj i : Cf n→ₗ[ℝ]Space) (LinearMap.proj j)) fun e=>by
    obtain ⟨y,hy⟩:=exists_ne (0:Space)
    have := Submodule.eq_top_iff'.1 e (Pi.single i y)
    simp [h.symm,hy] at this
  exact measure_eq_zero_iff_ae_notMem.1 this
lemma cs_sl {X:Type} [NormedAddCommGroup X] [ProperSpace X] {f:Cf n→ℝ} (k:HasCompactSupport f) (g:X→Cf n) (h:∀y,‖y‖≤‖g y‖) : HasCompactSupport fun y=>f (g y) := by
  obtain ⟨R,r⟩:=k.isBounded.exists_norm_le
  --> R : ℝ;  r : ∀ x ∈ tsupport f, ‖x‖ ≤ R
  exact .intro (isCompact_closedBall 0 R) fun y hy=>image_eq_zero_of_notMem_tsupport fun m=>hy (by simpa using (h y).trans (r _ m))
lemma cs_ins {f:Cf (n+1)→ℝ} (k:HasCompactSupport f) (i r) : HasCompactSupport fun y=>f (ins i y r) := cs_sl k _ fun y=>by simpa using norm_le_pi_norm (ins i y r) i
lemma csI {X:Type} [MeasureSpace X] {f g:X→ℝ} {a b c} (h:HI (fun x=>f x^2) a) (k:HI (fun x=>g x^2) b) (l:HI (fun x=>f x*g x) c) : c^2≤a*b := by
  have := discrim_le_zero (a:=a) (b:=2*c) (c:=b) fun t=>by
    --> t : ℝ  ⊢ 0 ≤ a * (t * t) + 2 * c * t + b
    linarith [(((h.mul (t^2)).add (l.mul (2*t))).add k).nn fun x=>by linarith [sq_nonneg (t*f x+g x)]]
  --> this : discrim a (2 * c) b ≤ 0
  unfold discrim at this; /-> this : (2 * c) ^ 2 - 4 * a * b ≤ 0 -/ linarith
lemma pauli {f:Cf (n+1)→ℝ} (h:Continuous f) (k:HasCompactSupport f) (P:Pauli 9 f) (N:∫x,f x^2=1) {b:Space→ℝ} (m:Measurable b) (L:MemLp b 2) :
    ∃o:Fin (n+1)→ℝ,(∀i,HI (fun r=>(∫y,b y*f (ins i y r))^2) (o i)) ∧ ∑i,o i≤2*∫y,b y^2 := by
  have Lf : MemLp f 2 := h.memLp_of_hasCompactSupport k
  have F : HI (fun x=>f x^2) 1 := ⟨Lf.integrable_sq,N⟩
  have B := HI.of L.integrable_sq
  --> B : HI (fun x => b x ^ 2) (∫ (x : Space), b x ^ 2)
  have B0 := B.nn fun _=>sq_nonneg _
  --> B0 : 0 ≤ ∫ (x : Space), b x ^ 2
  let c i r := ∫y,b y*f (ins i y r)
  have cm (i) : Measurable (c i) := ((m.comp measurable_fst).mul (h.comp (ins_c i)).measurable).stronglyMeasurable.integral_prod_left'.measurable
  have C (i) : HI (fun r=>c i r^2) (∫r,c i r^2) := .of <| ((F.sl i).mul (∫y,b y^2)).1.mono' ((cm i).pow_const 2).aestronglyMeasurable (.of_forall fun r=>by
    --> i : Fin (n + 1);  r : Cf n
    --> ⊢ ‖c i r ^ 2‖ ≤ (∫ (y : Space), b y ^ 2) * ∫ (y : Space), f (ins i y r) ^ 2
    have l : MemLp (fun y=>f (ins i y r)) 2 := Continuous.memLp_of_hasCompactSupport (by unfold ins; fun_prop) (cs_ins k i r)
    rw [norm_of_nonneg (sq_nonneg _)]; /-> ⊢ c i r ^ 2 ≤ (∫ (y : Space), b y ^ 2) * ∫ (y : Space), f (ins i y r) ^ 2 -/ exact csI B (.of l.integrable_sq) (.of (L.integrable_mul l)))
  refine ⟨_,C,?_⟩
  --> ⊢ ∑ i, ∫ (r : Cf n), c i r ^ 2 ≤ 2 * ∫ (y : Space), b y ^ 2
  let p i (x:Cf (n+1)) := b (x i)*c i fun j=>x (i.succAbove j)
  have p2 (i) : HI (fun x=>p i x^2) ((∫y,b y^2)*∫r,c i r^2) := (B.one (C i) i).cg (fun x=>(mul_pow _ _ _).symm) rfl
  have pL (i) : MemLp (p i) 2 := (memLp_two_iff_integrable_sq ((m.comp (measurable_pi_apply i)).mul ((cm i).comp (by fun_prop))).aestronglyMeasurable).2 (p2 i).1
  have pg (i) {g:Cf (n+1)→ℝ} (l:MemLp g 2) : HI (fun x=>p i x*g x) (∫r,c i r*∫y,b y*g (ins i y r)) := by
    have a : HI (fun x=>p i x*g x) _ := .of ((pL i).integrable_mul l)
    --> a : HI (fun x => p i x * g x) (∫ (x : Cf (n + 1)), p i x * g x)
    refine a.cg (fun _=>rfl) ((a.sl i).2.symm.trans ?_)
    --> ⊢ ∫ (x : Cf n), (fun r => ∫ (y : Space), p i (ins i y r) * g (ins i y r)) x = ∫ (r : Cf n), …
    simp only [p,ins_s,ins_a,←integral_const_mul]; congr 1; ext r; congr 1; ext y; /-> r : Cf n;  y : Space  ⊢ (b y * c i fun j => r j) * g (ins i y r) = c i r * (b y * g (ins i y r)) -/ ring
  have o (i j:Fin (n+1)) (ne:i≠j) (s:i.val<9↔j.val<9) : HI (fun x=>p i x*p j x) 0 := by
    refine (pg i (pL j)).cg (fun _=>rfl) (integral_eq_zero_of_ae (.of_forall fun r=>mul_eq_zero_of_right _ ?_))
    --> r : Cf n  ⊢ ∫ (y : Space), b y * p j (ins i y r) = 0
    let u (q:Space×Space) := Function.update (Function.update (ins i 0 r) i q.1) j q.2
    have l1 : MemLp (fun q:Space×Space=>b q.1*b q.2) 2 := (memLp_two_iff_integrable_sq (Measurable.aestronglyMeasurable (by fun_prop))).2 (by simpa only [mul_pow] using (B.pr B).1)
    have l2 : MemLp (fun q=>f (u q)) 2 := Continuous.memLp_of_hasCompactSupport (by unfold u; fun_prop) (cs_sl k u fun q=>max_le (by simpa [u,ne] using norm_le_pi_norm (u q) i) (by simpa [u] using norm_le_pi_norm (u q) j))
    have an (q:Space×Space) : b q.swap.1*b q.swap.2*f (u q.swap)= -(b q.1*b q.2*f (u q)) := by
      rw [show u q.swap=u q∘Equiv.swap i j by funext a; simp only [u,Function.comp,Function.update_apply,Equiv.swap_apply_def,Prod.swap]; grind,P i j ne s]; /-> ⊢ b q.swap.1 * b q.swap.2 * -f (u q) = -(b q.1 * b q.2 * f (u q)) -/ simp [mul_comm]
    have z := integral_prod_swap (μ:=volume) (ν:=volume) fun q=>b q.1*b q.2*f (u q)
    --> z : ∫ (z : Space × Space), b z.swap.1 * b z.swap.2 * f (u z.swap) ∂volume.prod volume = ∫ (z : Space × Space), b z.1 * b z.2 * f (u z) ∂volume.prod volume
    simp only [an,integral_neg] at z
    --> z : -∫ (a : Space × Space), b a.1 * b a.2 * f (u a) ∂volume.prod volume = ∫ (a : Space × Space), b a.1 * b a.2 * f (u a) ∂volume.prod volume
    rw [neg_eq_self,integral_prod (fun q=>b q.1*b q.2*f (u q)) (l1.integrable_mul l2)] at z
    --> z : ∫ (x : Space) (y : Space), b (x, y).1 * b (x, y).2 * f (u (x, y)) = 0
    have e (y) : p j (ins i y r)=b (ins i 0 r j)*∫w,b w*f (u (y,w)) := by
      have this (x:Cf (n+1)) (w:Space) : ins j w (fun a=>x (j.succAbove a))=Function.update x j w := Fin.insertNth_removeNth (α:=fun _=>Space) j w x
      simp only [p,c,this]; /-> ⊢ b (ins i y r j) * ∫ (y_1 : Space), b y_1 * f (Function.update (ins i y r) j y_1) = … -/ rw [ins_u i y,Function.update_of_ne ne.symm]
    simp only [mul_assoc,integral_const_mul] at z
    --> z : ∫ (x : Space), b x * ∫ (a : Space), b a * f (u (x, a)) = 0
    simp only [e,mul_left_comm _ (b (ins i 0 r j)),integral_const_mul,z,mul_zero]
  have key (S:Finset (Fin (n+1))) (s:∀i∈S,∀j∈S,i.val<9↔j.val<9) : ∑i∈S,∫r,c i r^2≤∫y,b y^2 := by
    have a : HI (fun x=>(∑i∈S,p i x)^2) ((∫y,b y^2)*∑i∈S,∫r,c i r^2) := (HI.sum S fun i hi=>HI.sum S fun j hj=>show HI (fun x=>p i x*p j x) (if i=j then (∫y,b y^2)*∫r,c i r^2 else 0) by
      split_ifs with e; exact (p2 i).cg (fun x=>by rw [sq,e]) rfl; exact o i j e (s i hi j hj)).cg (fun x=>by rw [sq,sum_mul_sum]) (by simp +contextual [mul_sum])
    have := csI a F (c:=∑i∈S,∫r,c i r^2) ((HI.sum S fun i _=>pg i Lf).cg (fun x=>(sum_mul _ _ _).symm) (by simp only [sq,c]))
    --> this : (∑ i ∈ S, ∫ (r : Cf n), c i r ^ 2) ^ 2 ≤ ((∫ (y : Space), b y ^ 2) * ∑ i ∈ S, ∫ (r : Cf n), c i r ^ 2) * 1
    by_contra! w; /-> w : ∫ (y : Space), b y ^ 2 < ∑ i ∈ S, ∫ (r : Cf n), c i r ^ 2  ⊢ False -/ nlinarith
  rw [←sum_filter_add_sum_filter_not univ fun i:Fin (n+1)=>i.val<9,two_mul]
  --> ⊢ (∑ x with ↑x < 9, ∫ (r : Cf n), c x r ^ 2) + ∑ x with ¬↑x < 9, ∫ (r : Cf n), c x r ^ 2 ≤ (∫ (y : Space), b y ^ 2) + ∫ (y : Space), b y ^ 2
  apply add_le_add <;> apply key <;> simp only [mem_filter] <;> grind
def dv (f:Cf n→ℝ) (i:Fin n) (k:Fin 3) (x) := fderiv ℝ f x (Pi.single i (EuclideanSpace.single k 1))
lemma ins_cd (i:Fin (n+1)) (r) : ContDiff ℝ 1 fun y=>ins i y r := by rw [funext fun y=>ins_u i y r]; /-> ⊢ ContDiff ℝ 1 (Function.update (ins i 0 r) i) -/ exact contDiff_update 1 _ i
lemma pd_ins {f:Cf (n+1)→ℝ} (h:ContDiff ℝ 1 f) (i r k y) : pd (fun y=>f (ins i y r)) k y=dv f i k (ins i y r) := by
  refine (lineD ((h.comp (ins_cd i r)).differentiable one_ne_zero) y _).unique ((lineD (h.differentiable one_ne_zero) _ _).congr_of_eventuallyEq (.of_forall fun t=>congrArg f (funext ?_)))
  --> t : ℝ
  --> ⊢ ∀ (x : Fin (n + 1)), (fun y => ins i y r) (y + t • EuclideanSpace.single k 1) x = (ins i y r + t • Pi.single i (EuclideanSpace.single k 1)) x
  rw [Fin.forall_iff_succAbove i]; /-> ⊢ (fun y => ins i y r) (y + t • EuclideanSpace.single k 1) i = … i ∧ ∀ (i_1 : Fin n), (fun y => ins i y r) (y + t • EuclideanSpace.single k 1) (i.succAbove i_1) = (ins i y r + t • Pi.single i (EuclideanSpace.single k 1)) (i.succAbove i_1) -/ simp
lemma dv_c {f:Cf n→ℝ} (h:ContDiff ℝ 1 f) (i k) : Continuous (dv f i k) := (h.continuous_fderiv one_ne_zero).clm_apply continuous_const
lemma en_eq (L) (f:Cf n→ℝ) : (molecule n 9 L).energy f=∫x,1/2*∑i,∑k,dv f i k x^2+(coulomb L x+nuclearRepulsion L)*f x^2 := by
  unfold Particles.energy; congr 1; ext x
  --> x : Fin n → Space  ⊢ kinetic (molecule n 9 L).mass f x + (molecule n 9 L).potential x * f x ^ 2 = …
  simp only [kinetic,molecule,dv,←sum_div]; /-> ⊢ (∑ i, ∑ i_1, (fderiv ℝ f x) (Pi.single i (EuclideanSpace.single i_1 1)) ^ 2) / (2 * 1) + … = 1 / 2 * ∑ i, ∑ k, (fderiv ℝ f x) (Pi.single i (EuclideanSpace.single k 1)) ^ 2 + (coulomb L x + nuclearRepulsion L) * f x ^ 2 -/ ring
lemma cutoff (L) {f:Cf n→ℝ} (h:ContDiff ℝ (⊤:ℕ∞) f) (P:Pauli 9 f) {Z T V e:ℝ} (z:0<Z) (hZ:HI (fun x=>f x^2) Z) (hT:HI (fun x=>∑i,∑k,dv f i k x^2) T) (hV:HI (fun x=>(coulomb L x+nuclearRepulsion L)*f x^2) V)
    (E:∀g,(molecule n 9 L).IsState g → e≤(molecule n 9 L).energy g) : e≤(1/2*T+V)/Z := by
  obtain ⟨χ,cd,cs,c0,sy⟩ : ∃χ:Cf n→ℝ,ContDiff ℝ (⊤:ℕ∞) χ ∧ HasCompactSupport χ ∧ χ 0=1 ∧ ∀x (σ:Equiv.Perm (Fin n)),χ (x∘σ)=χ x := by
    let b : ContDiffBump (0:Space) := ⟨1,2,one_pos,one_lt_two⟩
    refine ⟨fun x=>∏i,b (x i),contDiff_prod fun i _=>b.contDiff.comp (by fun_prop),.intro (isCompact_univ_pi fun _=>b.hasCompactSupport) fun x hx=>?_,prod_eq_one fun _ _=>b.one_of_mem_closedBall (by simp [b]),fun x σ=>Equiv.prod_comp σ fun i=>b (x i)⟩
    --> x : Cf n;  hx : x ∉ Set.univ.pi fun x => tsupport ↑b  ⊢ ∏ i, ↑b (x i) = 0
    obtain ⟨i,hi⟩:=not_forall.1 (mt Set.mem_univ_pi.2 hx)
    --> i : Fin n;  hi : x i ∉ tsupport ↑b
    exact prod_eq_zero (mem_univ i) (image_eq_zero_of_notMem_tsupport hi)
  have h1 : ContDiff ℝ 1 f := h.of_le (by simp)
  have c1 : ContDiff ℝ 1 χ := cd.of_le (by simp)
  have := h.continuous; have := cd.continuous; have := dv_c h1; have := dv_c c1
  --> this✝² : Continuous f;  this✝¹ : Continuous χ
  --> this✝ : ∀ (i : Fin n) (k : Fin 3), Continuous (dv f i k)
  --> this : ∀ (i : Fin n) (k : Fin 3), Continuous (dv χ i k)
  have bd {g:Cf n→ℝ} (a:Continuous g) (b:HasCompactSupport g) : ∃C,∀x,g x^2≤C := ((a.pow 2).bounded_above_of_compact_support (csq b)).imp fun C c x=>(le_abs_self _).trans (c x)
  obtain ⟨C,hC⟩:=bd cd.continuous cs
  --> C : ℝ;  hC : ∀ (x : Cf n), χ x ^ 2 ≤ C
  choose D hD using fun i k=>bd (dv_c c1 i k) (cs.fderiv_apply ℝ _)
  --> D : Fin n → Fin 3 → ℝ;  hD : ∀ (i : Fin n) (k : Fin 3) (x : Cf n), dv χ i k x ^ 2 ≤ D i k
  have A {g:Cf n→ℝ} {a} (i:HI g a) : (∀t:ℝ,Integrable fun x=>χ (t•x)^2*g x) ∧ Filter.Tendsto (fun t:ℝ=>∫x,χ (t•x)^2*g x) (nhds 0) (nhds a) := by
    have I (t:ℝ) : Integrable fun x=>χ (t•x)^2*g x := i.1.bdd_mul (c:=C) (by fun_prop) (.of_forall fun x=>by simpa using hC _)
    exact ⟨I,(continuous_of_dominated (fun t=>(I t).1) (fun t=>.of_forall fun x=>by rw [norm_mul,norm_of_nonneg (sq_nonneg _)]; grw [hC]) (i.1.norm.const_mul C) (.of_forall fun x=>by fun_prop)).tendsto' _ _ (by simp [c0,i.2])⟩
  let K (t:ℝ) x := ∑i,∑k,(t*dv χ i k (t•x)*f x+χ (t•x)*dv f i k x)^2
  have Kb (t:ℝ) (ht:t^2<1) (x) : ‖K t x‖≤(∑i,∑k,2*D i k)*f x^2+2*C*∑i,∑k,dv f i k x^2 := by
    rw [norm_of_nonneg (by positivity)]; simp only [K,sum_mul,mul_sum,←sum_add_distrib]
    --> ⊢ ∑ i, ∑ k, (t * dv χ i k (t • x) * f x + χ (t • x) * dv f i k x) ^ 2 ≤ ∑ x_1, ∑ x_2, (2 * D x_1 x_2 * f x ^ 2 + 2 * C * dv f x_1 x_2 x ^ 2)
    refine sum_le_sum fun i _=>sum_le_sum fun k _=>?_
    --> i : Fin n;  x✝¹ : i ∈ univ;  k : Fin 3;  x✝ : k ∈ univ
    --> ⊢ (t * dv χ i k (t • x) * f x + χ (t • x) * dv f i k x) ^ 2 ≤ 2 * D i k * f x ^ 2 + 2 * C * dv f i k x ^ 2
    linear_combination sq_nonneg (t*dv χ i k (t•x)*f x-χ (t•x)*dv f i k x)+2*dv f i k x^2*hC (t•x)+2*f x^2*hD i k (t•x)+2*f x^2*dv χ i k (t•x)^2*ht.le
  have Ki := ((hZ.mul (∑i,∑k,2*D i k)).add (hT.mul (2*C))).1
  --> Ki : Integrable (fun x => (∑ i, ∑ k, 2 * D i k) * f x ^ 2 + 2 * C * ∑ i, ∑ k, dv f i k x ^ 2) volume
  have Km (t) : AEStronglyMeasurable (K t) := Continuous.aestronglyMeasurable (by unfold K; /-> t : ℝ  ⊢ Continuous fun x => ∑ i, ∑ k, (t * dv χ i k (t • x) * f x + χ (t • x) * dv f i k x) ^ 2 -/ fun_prop)
  have sm : ∀ᶠt:ℝ in nhds 0,t^2<1 := (continuous_pow 2).continuousAt.eventually_lt_const (by simp)
  have KT := (continuousAt_of_dominated (.of_forall Km) (sm.mono fun t ht=>.of_forall (Kb t ht)) Ki (.of_forall fun x=>Continuous.continuousAt (by unfold K; fun_prop))).tendsto
  --> KT : Filter.Tendsto (fun x => ∫ (a : Cf n), K x a ∂volume) (nhds 0) (nhds (∫ (a : Cf n), K 0 a ∂volume))
  rw [show ∫x,K 0 x=T by simp [K,c0,hT.2]] at KT
  --> KT : Filter.Tendsto (fun x => ∫ (a : Cf n), K x a ∂volume) (nhds 0) (nhds T)
  refine ge_of_tendsto ((((KT.const_mul (1/2)).add (A hV).2).div (A hZ).2 z.ne').mono_left (nhdsWithin_le_nhds (s:={0}ᶜ))) (eventually_nhdsWithin_iff.2 ?_)
  --> ⊢ ∀ᶠ (x : ℝ) in nhds 0, x ∈ {0}ᶜ → e ≤ ((fun x => 1 / 2 * ∫ (a : Cf n), K x a ∂volume + ∫ (x_1 : Cf n), χ (x • x_1) ^ 2 * ((coulomb L x_1 + nuclearRepulsion L) * f x_1 ^ 2)) / fun t => ∫ (x : Cf n), χ (t • x) ^ 2 * f x ^ 2) x
  filter_upwards [sm,(A hZ).2.eventually_const_lt z] with t ht p (t0:t≠0)
  --> t : ℝ;  ht : t ^ 2 < 1;  p : 0 < ∫ (x : Cf n), χ (t • x) ^ 2 * f x ^ 2;  t0 : t ≠ 0
  --> ⊢ e ≤ ((fun x => 1 / 2 * ∫ (a : Cf n), K x a ∂volume + ∫ (x_1 : Cf n), χ (x • x_1) ^ 2 * ((coulomb L x_1 + nuclearRepulsion L) * f x_1 ^ 2)) / fun t => ∫ (x : Cf n), χ (t • x) ^ 2 * f x ^ 2) t
  obtain ⟨c,hc⟩ : ∃c:ℝ,c^2=(∫x,χ (t•x)^2*f x^2)⁻¹ := ⟨_,sq_sqrt (inv_pos.2 p).le⟩
  have gd : ContDiff ℝ (⊤:ℕ∞) fun x=>c*(χ (t•x)*f x) := by fun_prop
  refine (E _ ⟨gd,((cs.comp_smul t0).mul_right).mul_left,fun i j a b x=>?_,?_⟩).trans_eq ?_
  --> i j : Fin n;  a : i ≠ j;  b : ↑i < 9 ↔ ↑j < 9;  x : Fin n → Space
  --> ⊢ (fun x => c * (χ (t • x) * f x)) (x ∘ ⇑(Equiv.swap i j)) = -(fun x => c * (χ (t • x) * f x)) x
  · change c*(χ ((t•x)∘_)*_)=_; rw [sy,P i j a b]; /-> ⊢ c * (χ (t • x) * -f x) = -(fun x => c * (χ (t • x) * f x)) x -/ ring
  --> ⊢ ∫ (x : Fin n → Space), (c * (χ (t • x) * f x)) ^ 2 = 1
  · simp only [mul_pow,integral_const_mul,hc]; /-> ⊢ (∫ (x : Cf n), χ (t • x) ^ 2 * f x ^ 2)⁻¹ * ∫ (a : Fin n → Space), χ (t • a) ^ 2 * f a ^ 2 = 1 -/ exact inv_mul_cancel₀ p.ne'
  --> ⊢ ((molecule n 9 L).energy fun x => c * (χ (t • x) * f x)) = …
  have d (i k x) : dv (fun x=>c*(χ (t•x)*f x)) i k x=c*(t*dv χ i k (t•x)*f x+χ (t•x)*dv f i k x) := by
    have q : HasFDerivAt (fun x=>c*(χ (t•x)*f x)) _ x := (((c1.differentiable one_ne_zero _).hasFDerivAt.comp x ((hasFDerivAt_id x).const_smul t)).mul (h1.differentiable one_ne_zero x).hasFDerivAt).const_mul c
    --> q : HasFDerivAt (fun x => c * (χ (t • x) * f x)) (c • ((χ ∘ (t • id)) x • fderiv ℝ f x + f x • fderiv ℝ χ ((t • id) x) ∘SL (t • ContinuousLinearMap.id ℝ (Cf n)))) x
    unfold dv; rw [q.fderiv]; simp; /-> ⊢ c * (χ (t • x) * (fderiv ℝ f x) (Pi.single i (EuclideanSpace.single k 1))) + c * (f x * (t * (fderiv ℝ χ (t • x)) (Pi.single i (EuclideanSpace.single k 1)))) = c * (t * (fderiv ℝ χ (t • x)) (Pi.single i (EuclideanSpace.single k 1)) * f x + χ (t • x) * (fderiv ℝ f x) (Pi.single i (EuclideanSpace.single k 1))) -/ ring
  rw [en_eq]
  --> ⊢ ∫ (x : Cf n), 1 / 2 * ∑ i, ∑ k, dv (fun x => c * (χ (t • x) * f x)) i k x ^ 2 + (coulomb L x + nuclearRepulsion L) * (c * (χ (t • x) * f x)) ^ 2 = …
  exact (((((HI.of (Ki.mono' (Km t) (.of_forall (Kb t ht)))).mul (1/2)).add (.of ((A hV).1 t))).mul (c^2)).cg (fun x=>by simp only [d,mul_pow,←mul_sum,K]; ring) (by rw [hc,inv_mul_eq_div]; rfl)).2
end
noncomputable section
open Real MeasureTheory Finset
variable {n:ℕ}
abbrev Pm (n:ℕ) := Equiv.Perm (Fin n)
abbrev same (i j:Fin n) : Prop := i.val<9↔j.val<9
def wt (σ:Pm n) : ℝ := if ∀i,same (σ i) i then ((Equiv.Perm.sign σ:ℤ):ℝ) else 0
def ZZ (n) := ∑σ:Pm n,wt σ^2
lemma ZZ_pos : 0<ZZ n := sum_pos' (fun _ _=>sq_nonneg _) ⟨1,mem_univ _,by simp [wt,same]⟩
lemma wt_sw (σ:Pm n) {i j} (h:i≠j) (s:same i j) : wt (σ*Equiv.swap i j)= -wt σ := by
  have a (k) : (Equiv.swap i j k).val<9↔k.val<9 := by rw [Equiv.swap_apply_def]; /-> ⊢ ↑(if k = i then j else if k = j then i else k) < 9 ↔ ↑k < 9 -/ grind
  have : (∀k,same ((σ*Equiv.swap i j) k) k)↔∀k,same (σ k) k := (Equiv.swap i j).forall_congr (by intro k; /-> k : Fin n  ⊢ same ((σ * Equiv.swap i j) k) k ↔ same (σ ((Equiv.swap i j) k)) ((Equiv.swap i j) k) -/ simp only [same,a,Equiv.Perm.mul_apply])
  simp only [wt,this]; /-> ⊢ (if ∀ (k : Fin n), same (σ k) k then ↑↑(Equiv.Perm.sign (σ * Equiv.swap i j)) else 0) = -if ∀ (i : Fin n), same (σ i) i then ↑↑(Equiv.Perm.sign σ) else 0 -/ split_ifs <;> simp [h]
lemma wt_mul (σ:Pm n) {i j} (h:i≠j) : wt σ*wt (σ*Equiv.swap i j)= -wt σ^2*if same (σ i) (σ j) then 1 else 0 := by
  by_cases a:∀i,same (σ i) i
  swap; /-> a : ¬∀ (i : Fin n), same (σ i) i -/ simp [show wt σ=0 from if_neg a]
  --> a : ∀ (i : Fin n), same (σ i) i
  have := a i; have := a j
  --> this✝ : same (σ i) i;  this : same (σ j) j
  split_ifs with s
  --> s : same (σ i) (σ j)  ⊢ wt σ * wt (σ * Equiv.swap i j) = -wt σ ^ 2 * 1
  · rw [wt_sw σ h (by grind)]; /-> ⊢ wt σ * -wt σ = -wt σ ^ 2 * 1 -/ ring
  --> s : ¬same (σ i) (σ j)  ⊢ wt σ * wt (σ * Equiv.swap i j) = -wt σ ^ 2 * 0
  · rw [show wt (σ*Equiv.swap i j)=0 from if_neg fun b=>by have c:=b i; simp only [Equiv.Perm.mul_apply,Equiv.swap_apply_left] at c; unfold same at *; omega]; /-> ⊢ wt σ * 0 = -wt σ ^ 2 * 0 -/ simp
lemma perm2 (σ τ:Pm n) (i j) (h:∀k,k≠i → k≠j → σ k=τ k) : τ=σ ∨ τ=σ*Equiv.swap i j := …  -- left out, as it's proved elsewhere
def Sl (φ:Fin n→Space→ℝ) (x:Cf n) := ∑σ:Pm n,wt σ*∏i,φ (σ i) (x i)
lemma Sl_P (φ:Fin n→Space→ℝ) : Pauli 9 (Sl φ) := by
  intro i j h s x
  --> i j : Fin n;  h : i ≠ j;  s : ↑i < 9 ↔ ↑j < 9;  x : Fin n → Space
  --> ⊢ Sl φ (x ∘ ⇑(Equiv.swap i j)) = -Sl φ x
  unfold Sl; rw [←Equiv.sum_comp (Equiv.mulRight (Equiv.swap i j)),←sum_neg_distrib]
  --> ⊢ ∑ i_1, wt ((Equiv.mulRight (Equiv.swap i j)) i_1) * ∏ i_2, φ (((Equiv.mulRight (Equiv.swap i j)) i_1) i_2) ((x ∘ ⇑(Equiv.swap i j)) i_2) = ∑ x_1, -(wt x_1 * ∏ i, φ (x_1 i) (x i))
  refine sum_congr rfl fun σ _=>?_
  --> σ : Equiv.Perm (Fin n);  x✝ : σ ∈ univ
  --> ⊢ wt ((Equiv.mulRight (Equiv.swap i j)) σ) * ∏ i_1, φ (((Equiv.mulRight (Equiv.swap i j)) σ) i_1) ((x ∘ ⇑(Equiv.swap i j)) i_1) = -(wt σ * ∏ i, φ (σ i) (x i))
  rw [←Equiv.prod_comp (Equiv.swap i j) fun k=>φ (σ k) (x k)]; /-> ⊢ … = -(wt σ * ∏ i_1, φ (σ ((Equiv.swap i j) i_1)) (x ((Equiv.swap i j) i_1))) -/ simp [wt_sw σ h s]
lemma Sl_cd {φ:Fin n→Space→ℝ} {m:ℕ∞} (h:∀i,ContDiff ℝ m (φ i)) : ContDiff ℝ m (Sl φ) := ContDiff.sum fun _ _=>contDiff_const.mul (contDiff_prod fun i _=>(h _).comp (by fun_prop))
lemma wtI {f:Cf n→ℝ} {a} (σ τ:Pm n) (h:(∀i,same (σ i) (τ i)) → HI f a) : HI (fun x=>wt σ*wt τ*f x) (wt σ*wt τ*a) := by
  by_cases p:∀i,same (σ i) i
  swap; /-> p : ¬∀ (i : Fin n), same (σ i) i -/ simp [show wt σ=0 from if_neg p,HI]
  --> p : ∀ (i : Fin n), same (σ i) i
  by_cases q:∀i,same (τ i) i
  swap; /-> q : ¬∀ (i : Fin n), same (τ i) i -/ simp [show wt τ=0 from if_neg q,HI]
  --> q : ∀ (i : Fin n), same (τ i) i
  exact (h fun i=>(p i).trans (q i).symm).mul _
def ON (φ:Fin n→Space→ℝ) := ∀a b,same a b → HI (fun x=>φ a x*φ b x) (if a=b then 1 else 0)
def S1 (φ u:Fin (n+1)→Space→ℝ) (i:Fin (n+1)) (x:Cf (n+1)) := ∑σ:Pm (n+1),wt σ*(u (σ i) (x i)*∏k,φ (σ (i.succAbove k)) (x (i.succAbove k)))
lemma S1_eq (φ:Fin (n+1)→Space→ℝ) (i x) : S1 φ φ i x=Sl φ x := by simp only [Sl,S1,Fin.prod_univ_succAbove _ i]
lemma sc1 {φ u:Fin (n+1)→Space→ℝ} (O:ON φ) {v:Space→ℝ} {h:_→_→ℝ} (H:∀a b,HI (fun x=>v x*(u a x*u b x)) (h a b)) : HI (fun x=>∑i,v (x i)*S1 φ u i x^2) (ZZ (n+1)*∑a,h a a) := by
  have this (i) : HI (fun x=>v (x i)*S1 φ u i x^2) (∑σ:Pm (n+1),wt σ^2*h (σ i) (σ i)) := by
    refine (HI.sum univ fun (σ:Pm (n+1)) _=>HI.sum univ fun (τ:Pm (n+1)) _=>wtI σ τ fun s=>((H (σ i) (τ i)).one (HI.pi fun k=>O (σ (i.succAbove k)) (τ (i.succAbove k)) (s _)) i)).cg (fun x=>?_) (sum_congr rfl fun σ _=>?_)
    --> x : Cf (n + 1)
    --> ⊢ ∑ i_1, ∑ i_2, wt i_1 * wt i_2 * (v (x i) * (u (i_1 i) (x i) * u (i_2 i) (x i)) * ∏ i_3, φ (i_1 (i.succAbove i_3)) ((fun j => x (i.succAbove j)) i_3) * φ (i_2 (i.succAbove i_3)) ((fun j => x (i.succAbove j)) i_3)) = v (x i) * S1 φ u i x ^ 2
    · rw [S1,sq,sum_mul_sum]; simp only [mul_sum,prod_mul_distrib]; sc; sc; ring
    --> σ : Pm (n + 1);  x✝ : σ ∈ univ
    --> ⊢ ∑ i_1, wt σ * wt i_1 * (h (σ i) (i_1 i) * ∏ i_2, if σ (i.succAbove i_2) = i_1 (i.succAbove i_2) then 1 else 0) = wt σ ^ 2 * h (σ i) (σ i)
    rw [Fintype.sum_eq_single σ]; /-> ⊢ wt σ * wt σ * (h (σ i) (σ i) * ∏ i_1, if σ (i.succAbove i_1) = σ (i.succAbove i_1) then 1 else 0) = wt σ ^ 2 * h (σ i) (σ i) -/ simp [sq]
    --> ⊢ ∀ (x : Pm (n + 1)), x ≠ σ → wt σ * wt x * (h (σ i) (x i) * ∏ i_1, if σ (i.succAbove i_1) = x (i.succAbove i_1) then 1 else 0) = 0
    intro τ ne
    --> τ : Pm (n + 1);  ne : τ ≠ σ
    --> ⊢ wt σ * wt τ * (h (σ i) (τ i) * ∏ i_1, if σ (i.succAbove i_1) = τ (i.succAbove i_1) then 1 else 0) = 0
    rw [Fintype.prod_boole,if_neg]; /-> ⊢ wt σ * wt τ * (h (σ i) (τ i) * 0) = 0 -/ simp
    --> ⊢ ¬∀ (i_1 : Fin n), σ (i.succAbove i_1) = τ (i.succAbove i_1)
    intro e
    --> e : ∀ (i_1 : Fin n), σ (i.succAbove i_1) = τ (i.succAbove i_1)  ⊢ False
    have := perm2 σ τ i i fun k a _=>by obtain ⟨k,rfl⟩:=Fin.exists_succAbove_eq a; /-> k : Fin n;  a x✝ : i.succAbove k ≠ i  ⊢ σ (i.succAbove k) = τ (i.succAbove k) -/ exact e k
    --> this : τ = σ ∨ τ = σ * Equiv.swap i i
    rw [Equiv.swap_self] at this; /-> this : τ = σ ∨ τ = σ * Equiv.refl (Fin (n + 1)) -/ exact this.elim ne ne
  refine (HI.sum univ fun i _=>this i).cg (fun _=>rfl) ?_
  --> ⊢ ∑ i, ∑ σ, wt σ ^ 2 * h (σ i) (σ i) = ZZ (n + 1) * ∑ a, h a a
  rw [sum_comm,ZZ,sum_mul]; refine sum_congr rfl fun σ _=>?_
  --> σ : Pm (n + 1);  x✝ : σ ∈ univ  ⊢ ∑ x, wt σ ^ 2 * h (σ x) (σ x) = wt σ ^ 2 * ∑ a, h a a
  rw [←mul_sum,Equiv.sum_comp σ fun a=>h a a]
lemma sc2 {φ:Fin (n+2)→Space→ℝ} (O:ON φ) {h:_→_→_→_→ℝ} (H:∀a b c d,HI (fun p:Space×Space=>φ a p.1*φ b p.1*(φ c p.2*φ d p.2)*(1/‖p.2-p.1‖)) (h a b c d)) :
    HI (fun x=>∑i,∑j,1/‖x j-x i‖*Sl φ x^2) (ZZ (n+2)*∑a,∑b,(h a a b b-(if same a b then 1 else 0)*h a b b a)) := by
  let g a b := h a a b b-(if same a b then 1 else 0)*h a b b a
  have this (i j) : HI (fun x=>1/‖x j-x i‖*Sl φ x^2) (∑σ:Pm (n+2),wt σ^2*g (σ i) (σ j)) := by
    by_cases e:j=i; simp [e,g,same,HI]
    --> e : ¬j = i
    obtain ⟨j,rfl⟩:=Fin.exists_succAbove_eq e
    --> j : Fin (n + 1);  e : ¬i.succAbove j = i
    --> ⊢ HI (fun x => 1 / ‖x (i.succAbove j) - x i‖ * Sl φ x ^ 2) (∑ σ, wt σ ^ 2 * g (σ i) (σ (i.succAbove j)))
    refine (HI.sum univ fun (σ:Pm (n+2)) _=>HI.sum univ fun (τ:Pm (n+2)) _=>wtI σ τ fun s=>((H (σ i) (τ i) (σ (i.succAbove j)) (τ (i.succAbove j))).two (HI.pi fun k=>O (σ (i.succAbove (j.succAbove k))) (τ (i.succAbove (j.succAbove k))) (s _)) i j)).cg (fun x=>?_) (sum_congr rfl fun σ _=>?_)
    --> x : Cf (n + 2)  ⊢ (long)
    · rw [Sl,sq,sum_mul_sum]; simp only [mul_sum,prod_mul_distrib,Fin.prod_univ_succAbove _ i,Fin.prod_univ_succAbove _ j]; sc; sc; /-> x✝³ : Pm (n + 2);  x✝² : x✝³ ∈ univ;  x✝¹ : Pm (n + 2);  x✝ : x✝¹ ∈ univ  ⊢ (long) -/ ring
    --> σ : Pm (n + 2);  x✝ : σ ∈ univ
    --> ⊢ ∑ i_1, wt σ * wt i_1 * (h (σ i) (i_1 i) (σ (i.succAbove j)) (i_1 (i.succAbove j)) * ∏ i_2, if σ (i.succAbove (j.succAbove i_2)) = i_1 (i.succAbove (j.succAbove i_2)) then 1 else 0) = …
    rw [Fintype.sum_eq_add σ (σ*Equiv.swap i (i.succAbove j)) (by simp)]
    · have q (k) : Equiv.swap i (i.succAbove j) (i.succAbove (j.succAbove k))=i.succAbove (j.succAbove k) := Equiv.swap_apply_of_ne_of_ne (by simp) (by simp)
      simp only [wt_mul σ (Ne.symm e),Equiv.Perm.mul_apply,q,if_true,prod_const_one,Equiv.swap_apply_left,Equiv.swap_apply_right,g]; /-> ⊢ wt σ * wt σ * (h (σ i) (σ i) (σ (i.succAbove j)) (σ (i.succAbove j)) * 1) + (-wt σ ^ 2 * if same (σ i) (σ (i.succAbove j)) then 1 else 0) * (h (σ i) (σ (i.succAbove j)) (σ (i.succAbove j)) (σ i) * 1) = wt σ ^ 2 * (h (σ i) (σ i) (σ (i.succAbove j)) (σ (i.succAbove j)) - (if same (σ i) (σ (i.succAbove j)) then 1 else 0) * h (σ i) (σ (i.succAbove j)) (σ (i.succAbove j)) (σ i)) -/ ring
    --> ⊢ ∀ (x : Pm (n + 2)), x ≠ σ ∧ x ≠ σ * Equiv.swap i (i.succAbove j) → wt σ * wt x * (h (σ i) (x i) (σ (i.succAbove j)) (x (i.succAbove j)) * ∏ i_1, if σ (i.succAbove (j.succAbove i_1)) = x (i.succAbove (j.succAbove i_1)) then 1 else 0) = 0
    intro τ ne
    --> τ : Pm (n + 2);  ne : τ ≠ σ ∧ τ ≠ σ * Equiv.swap i (i.succAbove j)
    --> ⊢ wt σ * wt τ * (h (σ i) (τ i) (σ (i.succAbove j)) (τ (i.succAbove j)) * ∏ i_1, if σ (i.succAbove (j.succAbove i_1)) = τ (i.succAbove (j.succAbove i_1)) then 1 else 0) = 0
    rw [Fintype.prod_boole,if_neg]; /-> ⊢ wt σ * wt τ * (h (σ i) (τ i) (σ (i.succAbove j)) (τ (i.succAbove j)) * 0) = 0 -/ simp
    --> ⊢ ¬∀ (i_1 : Fin n), σ (i.succAbove (j.succAbove i_1)) = τ (i.succAbove (j.succAbove i_1))
    intro e
    --> e : ∀ (i_1 : Fin n), σ (i.succAbove (j.succAbove i_1)) = τ (i.succAbove (j.succAbove i_1))  ⊢ False
    refine (perm2 σ τ i (i.succAbove j) fun k a b=>?_).elim ne.1 ne.2
    --> k : Fin (n + 2);  a : k ≠ i;  b : k ≠ i.succAbove j  ⊢ σ k = τ k
    obtain ⟨k,rfl⟩:=Fin.exists_succAbove_eq a
    --> k : Fin (n + 1);  a : i.succAbove k ≠ i;  b : i.succAbove k ≠ i.succAbove j
    --> ⊢ σ (i.succAbove k) = τ (i.succAbove k)
    obtain ⟨k,rfl⟩:=Fin.exists_succAbove_eq (ne_of_apply_ne _ b)
    --> k : Fin n;  a : i.succAbove (j.succAbove k) ≠ i;  b : i.succAbove (j.succAbove k) ≠ i.succAbove j
    --> ⊢ σ (i.succAbove (j.succAbove k)) = τ (i.succAbove (j.succAbove k))
    exact e k
  refine (HI.sum univ fun i _=>HI.sum univ fun j _=>this i j).cg (fun _=>rfl) ?_
  --> ⊢ ∑ i, ∑ i_1, ∑ σ, wt σ ^ 2 * g (σ i) (σ i_1) = ZZ (n + 2) * …
  rw [sum_congr rfl fun i _=>sum_comm,sum_comm,ZZ,sum_mul]; refine sum_congr rfl fun σ _=>?_
  --> σ : Pm (n + 2);  x✝ : σ ∈ univ  ⊢ ∑ x, ∑ x_1, wt σ ^ 2 * g (σ x) (σ x_1) = wt σ ^ 2 * …
  simp only [←mul_sum]; congr 1
  --> ⊢ ∑ i, ∑ i_1, g (σ i) (σ i_1) = ∑ a, ∑ b, (h a a b b - (if same a b then 1 else 0) * h a b b a)
  exact Fintype.sum_equiv σ _ _ fun i=>Equiv.sum_comp σ (g (σ i))
lemma pd_sum {ι:Type} (S:Finset ι) (c:ι→ℝ) {f:ι→Space→ℝ} (h:∀i,ContDiff ℝ 1 (f i)) (k x) : pd (fun x=>∑i∈S,c i*f i x) k x=∑i∈S,c i*pd (f i) k x := by
  unfold pd; rw [(HasFDerivAt.fun_sum fun i _=>((h i).differentiable one_ne_zero x).hasFDerivAt.const_mul (c i)).fderiv]; /-> ⊢ (∑ i ∈ S, c i • fderiv ℝ (f i) x) (EuclideanSpace.single k 1) = ∑ i ∈ S, c i * (fderiv ℝ (f i) x) (EuclideanSpace.single k 1) -/ simp
lemma Sl_d {φ:Fin (n+1)→Space→ℝ} (h:∀i,ContDiff ℝ 1 (φ i)) (i k x) : dv (Sl φ) i k x=S1 φ (fun a=>pd (φ a) k) i x := by
  obtain ⟨y,r,rfl⟩ : ∃y r,ins i y r=x := ⟨_,_,Fin.insertNth_self_removeNth i x⟩
  --> ⊢ dv (Sl φ) i k (ins i y r) = S1 φ (fun a => pd (φ a) k) i (ins i y r)
  rw [←pd_ins (Sl_cd (m:=1) h)]
  --> ⊢ pd (fun y => Sl φ (ins i y r)) k y = S1 φ (fun a => pd (φ a) k) i (ins i y r)
  simp only [←S1_eq φ i,S1,ins_s,ins_a,show ∀(σ:Pm (n+1)) (b c:ℝ),wt σ*(b*c)=wt σ*c*b by intros; /-> σ✝ : Pm (n + 1);  b✝ c✝ : ℝ  ⊢ wt σ✝ * (b✝ * c✝) = wt σ✝ * c✝ * b✝ -/ ring]
  --> ⊢ pd (fun y => ∑ x, (wt x * ∏ x_1, φ (x (i.succAbove x_1)) (r x_1)) * φ (x i) y) k y = ∑ x, (wt x * ∏ x_1, φ (x (i.succAbove x_1)) (r x_1)) * pd (φ (x i)) k y
  exact pd_sum _ _ (fun σ:Pm (n+1)=>h (σ i)) _ _
lemma gn_d (s A k x) : HasDerivAt (fun t:ℝ=>gn s A (x+t•EuclideanSpace.single k 1)) (-2/s*((x k-A k)*gn s A x)) 0 :=
  (((nsD x A k).fun_neg.div_const s).exp.div_const (√(π*s)^3)).congr_deriv (by simp [gn]; /-> ⊢ rexp (-‖x - A‖ ^ 2 / s) * (-(2 * (x.ofLp k - A.ofLp k)) / s) / √(π * s) ^ 3 = -2 / s * ((x.ofLp k - A.ofLp k) * (rexp (-‖x - A‖ ^ 2 / s) / √(π * s) ^ 3)) -/ ring)
lemma gn_pd (s A k x) : pd (gn s A) k x= -2/s*((x k-A k)*gn s A x) := (lineD ((gn_cd s A 1).differentiable one_ne_zero) _ _).unique (gn_d s A k x)
lemma gn_mom {s:ℝ} (h:0<s) (A:Space) (k) : HI (fun x:Space=>(x k-A k)*gn s A x) 0 ∧ HI (fun x:Space=>(x k-A k)^2*gn s A x) (s/2) := by
  have p := gn_pos h A
  --> p : ∀ (x : Space), 0 < gn s A x
  have i2 : Integrable fun x:Space=>(x k-A k)^2*gn s A x := by
    refine ((gn_int (s:=2*s) (by positivity) A).const_mul (2*s*√(π*(2*s))^3/√(π*s)^3)).mono' (Continuous.aestronglyMeasurable (by fun_prop)) (.of_forall fun x=>?_)
    --> x : Space
    --> ⊢ ‖(x.ofLp k - A.ofLp k) ^ 2 * gn s A x‖ ≤ 2 * s * √(π * (2 * s)) ^ 3 / √(π * s) ^ 3 * gn (2 * s) A x
    have a : (x k-A k)^2≤‖x-A‖^2 := sq_le_sq.2 (by simpa using PiLp.norm_apply_le (x-A) k)
    have b : ‖x-A‖^2≤exp (‖x-A‖^2/(2*s))*(2*s) := (div_le_iff₀ (by positivity)).1 (by linarith [add_one_le_exp (‖x-A‖^2/(2*s))])
    rw [norm_of_nonneg (mul_nonneg (sq_nonneg _) (p x).le)]
    --> ⊢ (x.ofLp k - A.ofLp k) ^ 2 * gn s A x ≤ 2 * s * √(π * (2 * s)) ^ 3 / √(π * s) ^ 3 * gn (2 * s) A x
    refine (mul_le_mul_of_nonneg_right (a.trans b) (p x).le).trans_eq ?_
    --> ⊢ rexp (‖x - A‖ ^ 2 / (2 * s)) * (2 * s) * gn s A x = 2 * s * √(π * (2 * s)) ^ 3 / √(π * s) ^ 3 * gn (2 * s) A x
    unfold gn; rw [show -‖x-A‖^2/(2*s)=‖x-A‖^2/(2*s)+ -‖x-A‖^2/s by ring,exp_add]; /-> ⊢ … * (rexp (-‖x - A‖ ^ 2 / s) / √(π * s) ^ 3) = … * (rexp (‖x - A‖ ^ 2 / (2 * s)) * rexp (-‖x - A‖ ^ 2 / s) / √(π * (2 * s)) ^ 3) -/ field_simp
  have i1 : Integrable fun x:Space=>(x k-A k)*gn s A x := (i2.add (gn_int h A)).mono' (Continuous.aestronglyMeasurable (by fun_prop)) (.of_forall fun x=>by
    --> x : Space
    --> ⊢ ‖(x.ofLp k - A.ofLp k) * gn s A x‖ ≤ ((fun x => (x.ofLp k - A.ofLp k) ^ 2 * gn s A x) + gn s A) x
    rw [norm_mul,norm_of_nonneg (p x).le,Pi.add_apply,←add_one_mul,←sq_abs,norm_eq_abs]
    --> ⊢ |x.ofLp k - A.ofLp k| * gn s A x ≤ (|x.ofLp k - A.ofLp k| ^ 2 + 1) * gn s A x
    exact mul_le_mul_of_nonneg_right (by nlinarith [sq_nonneg (|x k-A k|-1/2)]) (p x).le)
  constructor
  --> ⊢ HI (fun x => (x.ofLp k - A.ofLp k) * gn s A x) 0
  · exact ((pd_zero k (gn_int h A) (i1.const_mul _) (gn_d s A k)).mul (-s/2)).cg (fun x=>by field_simp) (by simp)
  --> ⊢ HI (fun x => (x.ofLp k - A.ofLp k) ^ 2 * gn s A x) (s / 2)
  have z := pd_zero (g:=fun x=>gn s A x-2/s*((x k-A k)^2*gn s A x)) k i1 ((gn_int h A).sub (i2.const_mul _)) fun x=>by
    --> x : Space
    --> ⊢ HasDerivAt (fun t => ((x + t • EuclideanSpace.single k 1).ofLp k - A.ofLp k) * gn s A (x + t • EuclideanSpace.single k 1)) (gn s A x - 2 / s * ((x.ofLp k - A.ofLp k) ^ 2 * gn s A x)) 0
    have a : HasDerivAt (fun t:ℝ=>(x+t•EuclideanSpace.single k 1 : Space) k-A k) 1 0 := by exact (((hasDerivAt_id' (0:ℝ)).const_add (x k)).sub_const (A k)).congr_of_eventuallyEq (.of_forall fun t=>by simp)
    exact (a.fun_mul (gn_d s A k x)).congr_deriv (by simp; /-> ⊢ gn s A x + (x.ofLp k - A.ofLp k) * (-2 / s * ((x.ofLp k - A.ofLp k) * gn s A x)) = gn s A x - … -/ ring)
  --> z : HI (fun x => gn s A x - 2 / s * ((x.ofLp k - A.ofLp k) ^ 2 * gn s A x)) 0
  exact (((gn_HI h A).sub z).mul (s/2)).cg (fun x=>by field_simp; ring) (by simp)
lemma gn_kin {s t:ℝ} (h:0<s) (l:0<t) (A B:Space) (k) : HI (fun x=>pd (gn s A) k x*pd (gn t B) k x) (gn (s+t) B A*(2/(s+t)-4*(A k-B k)^2/(s+t)^2)) := by
  have p : 0<s*t/(s+t) := by positivity
  have m : mid s t A B k=(t*A k+s*B k)/(s+t) := by simp [mid]; /-> ⊢ (s + t)⁻¹ * (t * A.ofLp k) + (s + t)⁻¹ * (s * B.ofLp k) = (t * A.ofLp k + s * B.ofLp k) / (s + t) -/ ring
  obtain ⟨a,b⟩:=gn_mom p (mid s t A B) k
  --> a : HI (fun x => (x.ofLp k - (mid s t A B).ofLp k) * gn (s * t / (s + t)) (mid s t A B) x) 0
  --> b : HI (fun x => (x.ofLp k - (mid s t A B).ofLp k) ^ 2 * gn (s * t / (s + t)) (mid s t A B) x) (s * t / (s + t) / 2)
  refine (((b.add (a.mul (2*mid s t A B k-A k-B k))).add ((gn_HI p (mid s t A B)).mul ((mid s t A B k-A k)*(mid s t A B k-B k)))).mul (4/s/t*gn (s+t) B A)).cg (fun x=>?_) ?_
  --> x : Space
  --> ⊢ 4 / s / t * gn (s + t) B A * ((x.ofLp k - (mid s t A B).ofLp k) ^ 2 * gn (s * t / (s + t)) (mid s t A B) x + (2 * (mid s t A B).ofLp k - A.ofLp k - B.ofLp k) * ((x.ofLp k - (mid s t A B).ofLp k) * gn (s * t / (s + t)) (mid s t A B) x) + ((mid s t A B).ofLp k - A.ofLp k) * ((mid s t A B).ofLp k - B.ofLp k) * gn (s * t / (s + t)) (mid s t A B) x) = pd (gn s A) k x * pd (gn t B) k x
  · rw [gn_pd,gn_pd]; /-> ⊢ … = -2 / s * ((x.ofLp k - A.ofLp k) * gn s A x) * (-2 / t * ((x.ofLp k - B.ofLp k) * gn t B x)) -/ linear_combination -4/s/t*(x k-A k)*(x k-B k)*gn_mul h l A B x
  --> ⊢ 4 / s / t * gn (s + t) B A * (s * t / (s + t) / 2 + (2 * (mid s t A B).ofLp k - A.ofLp k - B.ofLp k) * 0 + ((mid s t A B).ofLp k - A.ofLp k) * ((mid s t A B).ofLp k - B.ofLp k) * 1) = gn (s + t) B A * …
  · rw [m]; field_simp; /-> ⊢ 4 * gn (s + t) B A * ((s + t) * (s * t + 2 * (2 * (t * A.ofLp k + s * B.ofLp k) - (s + t) * A.ofLp k - (s + t) * B.ofLp k) * 0) + 2 * (t * A.ofLp k + s * B.ofLp k - (s + t) * A.ofLp k) * (t * A.ofLp k + s * B.ofLp k - (s + t) * B.ofLp k)) = s * t * gn (s + t) B A * 2 * ((s + t) * 2 - 4 * (A.ofLp k - B.ofLp k) ^ 2) -/ ring
end
noncomputable section
open Real MeasureTheory Finset Numerics
def RR (a:ℕ) : Space := !₂[bR a 0,bR a 1,bR a 2]
def gb (a:ℕ) := gn (bs a) (RR a)
def PC (a b:ℕ) : Space := !₂[pc a b 0,pc a b 1,pc a b 2]
def BP := ∀a∈range nb,0<bs a
lemma qq_eq (a b) : qq a b=‖RR a-RR b‖^2 := by simp [qq,ns3,RR,sum_range_succ]
lemma SS_eq (a b) : gn (bs a+bs b) (RR b) (RR a)=SS a b := by rw [SS,gn,qq_eq]
lemma gb_mul {a b} (h:0<bs a) (k:0<bs b) (x) : gb a x*gb b x=SS a b*gn (pw a b) (PC a b) x := by
  rw [gb,gb,gn_mul h k,SS_eq,pw]; congr 2; ext i; /-> i : Fin 3  ⊢ (mid (bs a) (bs b) (RR a) (RR b)).ofLp i = (PC a b).ofLp i -/ fin_cases i <;> simp [mid,PC,pc,RR] <;> ring
lemma pw_pos {a b} (h:0<bs a) (k:0<bs b) : 0<pw a b := by unfold pw; positivity
def bil (M:ℕ→ℕ→ℝ) (u v:ℕ→ℝ) := ∑a∈range nb,∑b∈range nb,u a*v b*M a b
lemma bil_s (u v) : bil SS u v=bil SS v u := by
  unfold bil; rw [sum_comm]; sc; sc; rw [←SS_eq,←SS_eq,gn_comm,add_comm]; /-> x✝³ : ℕ;  x✝² : x✝³ ∈ range nb;  x✝¹ : ℕ;  x✝ : x✝¹ ∈ range nb  ⊢ u x✝¹ * v x✝³ * gn (bs x✝³ + bs x✝¹) (RR x✝¹) (RR x✝³) = v x✝³ * u x✝¹ * gn (bs x✝³ + bs x✝¹) (RR x✝¹) (RR x✝³) -/ ring
lemma gs (N:∀i<17,0<nrm i) (i) : i<17 → ∀j< i,i/9=j/9 → bil SS (C1 i) (C1 j)=0 := by
  induction i using Nat.strong_induction_on with | _ i ih=>
  --> ih : ∀ m < i, m < 17 → ∀ j < m, m / 9 = j / 9 → bil SS (C1 m) (C1 j) = 0
  intro hi j hj s
  --> hi : i < 17;  j : ℕ;  hj : j < i;  s : i / 9 = j / 9
  let c k := if k< i ∧ i/9=k/9 then bil SS (C0 i) (C1 k)/nrm k else 0
  have e (a) : C1 i a=C0 i a-∑k∈range 17,c k*C1 k a := by rw [C1]; /-> ⊢ (C0 i a - ∑ j ∈ range 17, if j < i ∧ i / 9 = j / 9 then ((∑ b ∈ range nb, ∑ c ∈ range nb, C0 i b * C1 j c * SS b c) / ∑ b ∈ range nb, ∑ c ∈ range nb, C1 j b * C1 j c * SS b c) * C1 j a else 0) = … -/ simp only [c,ite_mul,zero_mul,bil,nrm]
  have l : bil SS (C1 i) (C1 j)=bil SS (C0 i) (C1 j)-∑k∈range 17,c k*bil SS (C1 k) (C1 j) := by
    simp only [bil,e,sub_mul,sum_sub_distrib,sum_mul,mul_sum,mul_assoc,sum_comm (s:=range nb) (t:=range 17)]
  rw [l,sum_eq_single_of_mem j (mem_range.2 (by omega))]
  --> ⊢ bil SS (C0 i) (C1 j) - c j * bil SS (C1 j) (C1 j) = 0
  · rw [show c j=_ from if_pos ⟨hj,s⟩]; /-> ⊢ bil SS (C0 i) (C1 j) - bil SS (C0 i) (C1 j) / nrm j * bil SS (C1 j) (C1 j) = 0 -/ exact sub_eq_zero.2 (div_mul_cancel₀ _ (N j (by omega)).ne').symm
  --> ⊢ ∀ b ∈ range 17, b ≠ j → c b * bil SS (C1 b) (C1 j) = 0
  intro k _ ne; unfold c; split_ifs with h
  swap; /-> k : ℕ;  a✝ : k ∈ range 17;  ne : k ≠ j;  h : ¬(k < i ∧ i / 9 = k / 9)  ⊢ 0 * bil SS (C1 k) (C1 j) = 0 -/ simp
  --> k : ℕ;  a✝ : k ∈ range 17;  ne : k ≠ j;  h : k < i ∧ i / 9 = k / 9
  --> ⊢ bil SS (C0 i) (C1 k) / nrm k * bil SS (C1 k) (C1 j) = 0
  rcases ne.lt_or_gt with a|a
  --> a : k < j
  · rw [bil_s (C1 k),ih j hj (by omega) k a (by omega),mul_zero]
  --> a : j < k
  · rw [ih k h.1 (by omega) j a (by omega),mul_zero]
lemma gs2 (N:∀i<17,0<nrm i) (i j:Fin 17) (s:same i j) : bil SS (C2 i) (C2 j)=if i=j then 1 else 0 := by
  rw [show bil SS (C2 i) (C2 j)=bil SS (C1 i) (C1 j)/(√(nrm i)*√(nrm j)) by simp only [bil,C2,sum_div]; sc; sc; /-> x✝³ : ℕ;  x✝² : x✝³ ∈ range nb;  x✝¹ : ℕ;  x✝ : x✝¹ ∈ range nb  ⊢ C1 (↑i) x✝³ / √(nrm ↑i) * (C1 (↑j) x✝¹ / √(nrm ↑j)) * SS x✝³ x✝¹ = C1 (↑i) x✝³ * C1 (↑j) x✝¹ * SS x✝³ x✝¹ / (√(nrm ↑i) * √(nrm ↑j)) -/ ring]
  --> ⊢ bil SS (C1 ↑i) (C1 ↑j) / (√(nrm ↑i) * √(nrm ↑j)) = if i = j then 1 else 0
  unfold same at s
  --> s : ↑i < 9 ↔ ↑j < 9
  split_ifs with h
  --> h : i = j  ⊢ bil SS (C1 ↑i) (C1 ↑j) / (√(nrm ↑i) * √(nrm ↑j)) = 1
  · rw [h,mul_self_sqrt (N j j.2).le]; /-> ⊢ bil SS (C1 ↑j) (C1 ↑j) / nrm ↑j = 1 -/ exact div_self (N j j.2).ne'
  --> h : ¬i = j  ⊢ bil SS (C1 ↑i) (C1 ↑j) / (√(nrm ↑i) * √(nrm ↑j)) = 0
  rcases Ne.lt_or_gt h with a|a
  --> a : i < j
  · rw [bil_s,gs N j j.2 i a (by omega),zero_div]
  --> a : j < i
  · rw [gs N i i.2 j a (by omega),zero_div]
def ph (i:Fin 17) (x:Space) := ∑a∈range nb,C2 i a*gb a x
lemma ph_cd (m:ℕ∞) (i) : ContDiff ℝ m (ph i) := ContDiff.sum fun _ _=>contDiff_const.mul (gn_cd _ _ _)
lemma bilI {X:Type} [MeasureSpace X] (v:X→ℝ) (g:ℕ→X→ℝ) (M) (h:∀a∈range nb,∀b∈range nb,HI (fun x=>v x*(g a x*g b x)) (M a b)) (u w) : HI (fun x=>v x*((∑a∈range nb,u a*g a x)*∑a∈range nb,w a*g a x)) (bil M u w) :=
  (HI.sum _ fun a ha=>HI.sum _ fun b hb=>(h a ha b hb).mul (u a*w b)).cg (fun x=>by rw [sum_mul_sum]; simp only [mul_sum]; sc; sc; ring) rfl
lemma phS (B:BP) (i j) : HI (fun x=>1*(ph i x*ph j x)) (bil SS (C2 i) (C2 j)) :=
  bilI (fun _=>1) gb SS (fun a h b k=>((gn_HI (pw_pos (B a h) (B b k)) (PC a b)).mul (SS a b)).cg (fun x=>by rw [one_mul,gb_mul (B a h) (B b k)]) (mul_one _)) _ _
lemma phV (B:BP) (y:ℝ) (i j) : HI (fun x:Space=>1/‖x- !₂[0,0,y]‖*(ph i x*ph j x)) (bil (VV y) (C2 i) (C2 j)) :=
  bilI _ gb _ (fun a h b k=>((gn_coul (pw_pos (B a h) (B b k)) (PC a b) !₂[0,0,y]).mul (SS a b)).cg (fun x=>by rw [gb_mul (B a h) (B b k)]; ring) (by simp [VV,ns3,PC])) _ _
def TK (k:Fin 3) (a b:ℕ) := SS a b*(2/(bs a+bs b)-4*(RR a k-RR b k)^2/(bs a+bs b)^2)
lemma phT (B:BP) (k i j) : HI (fun x=>1*(pd (ph i) k x*pd (ph j) k x)) (bil (TK k) (C2 i) (C2 j)) := by
  unfold ph; simp only [pd_sum (f:=gb) _ _ fun _=>gn_cd _ _ 1]
  --> ⊢ HI (fun x => 1 * ((∑ i_1 ∈ range nb, C2 (↑i) i_1 * pd (gb i_1) k x) * ∑ i ∈ range nb, C2 (↑j) i * pd (gb i) k x)) (bil (TK k) (C2 ↑i) (C2 ↑j))
  exact bilI (fun _=>1) (fun a=>pd (gb a) k) _ (fun a h b l=>(gn_kin (B a h) (B b l) (RR a) (RR b) k).cg (fun x=>(one_mul _).symm) (by rw [SS_eq,TK])) _ _
def e4 (i j k l:Fin 17) := bil (fun a b=>bil (ERI a b) (C2 k) (C2 l)) (C2 i) (C2 j)
lemma phE (B:BP) (i j k l) : HI (fun p:Space×Space=>ph i p.1*ph j p.1*(ph k p.2*ph l p.2)*(1/‖p.2-p.1‖)) (e4 i j k l) := by
  refine (bilI (fun p:Space×Space=>ph k p.2*ph l p.2*(1/‖p.2-p.1‖)) (fun a p=>gb a p.1) (fun a b=>bil (ERI a b) (C2 k) (C2 l)) (fun a ha b hb=>?_) (C2 i) (C2 j)).cg (fun p=>by unfold ph; ring) rfl
  --> a : ℕ;  ha : a ∈ range nb;  b : ℕ;  hb : b ∈ range nb
  --> ⊢ HI (fun x => ph k x.2 * ph l x.2 * (1 / ‖x.2 - x.1‖) * (gb a x.1 * gb b x.1)) (bil (ERI a b) (C2 ↑k) (C2 ↑l))
  refine (bilI (fun p:Space×Space=>gb a p.1*gb b p.1*(1/‖p.2-p.1‖)) (fun a p=>gb a p.2) (ERI a b) (fun c hc d hd=>?_) (C2 k) (C2 l)).cg (fun p=>by unfold ph; ring) rfl
  --> c : ℕ;  hc : c ∈ range nb;  d : ℕ;  hd : d ∈ range nb
  --> ⊢ HI (fun x => gb a x.1 * gb b x.1 * (1 / ‖x.2 - x.1‖) * (gb c x.2 * gb d x.2)) (ERI a b c d)
  exact ((gn_eri (pw_pos (B a ha) (B b hb)) (pw_pos (B c hc) (B d hd)) (PC a b) (PC c d)).mul (SS a b*SS c d)).cg (fun p=>by rw [gb_mul (B a ha) (B b hb),gb_mul (B c hc) (B d hd)]; ring) (by simp [ERI,ns3,PC,sum_range_succ])
def trc (M:ℕ→ℕ→ℝ) := ∑i:Fin 17,bil M (C2 i) (C2 i)
lemma E1_eq : E1=1/2*∑k,trc (TK k)-(3*trc (VV (-5.657))+trc (VV (-1.921))+6*trc (VV 2.648)+7*trc (VV 0.43)) := by
  have e (M) : trc M=∑a∈range nb,∑b∈range nb,DT a b*M a b := by simp only [trc,bil,DT,sum_range (n:=17),sum_mul,sum_comm (s:=(univ:Finset (Fin 17))) (t:=range nb)]
  simp only [Fin.sum_univ_three]
  --> ⊢ E1 = 1 / 2 * (trc (TK 0) + trc (TK 1) + trc (TK 2)) - …
  simp only [e,E1,mul_sum,←sum_add_distrib,←sum_sub_distrib]; sc; sc
  --> x✝³ : ℕ;  x✝² : x✝³ ∈ range nb;  x✝¹ : ℕ;  x✝ : x✝¹ ∈ range nb
  --> ⊢ DT x✝³ x✝¹ * (TT x✝³ x✝¹ / 2 - (3 * VV (-5.657) x✝³ x✝¹ + VV (-1.921) x✝³ x✝¹ + 6 * VV 2.648 x✝³ x✝¹ + 7 * VV 0.43 x✝³ x✝¹)) = 1 / 2 * (DT x✝³ x✝¹ * TK 0 x✝³ x✝¹ + DT x✝³ x✝¹ * TK 1 x✝³ x✝¹ + DT x✝³ x✝¹ * TK 2 x✝³ x✝¹) - (3 * (DT x✝³ x✝¹ * VV (-5.657) x✝³ x✝¹) + DT x✝³ x✝¹ * VV (-1.921) x✝³ x✝¹ + 6 * (DT x✝³ x✝¹ * VV 2.648 x✝³ x✝¹) + 7 * (DT x✝³ x✝¹ * VV 0.43 x✝³ x✝¹))
  simp only [TT,TK,qq_eq,ns3,PiLp.sub_apply]; ring
def s4 (f:ℕ→ℕ→ℕ→ℕ→ℝ) := ∑a∈range nb,∑b∈range nb,∑c∈range nb,∑d∈range nb,f a b c d
lemma s4_sym (f) : s4 (fun a b c d=>f a b c d+f b a c d+f a b d c+f b a d c)=4*s4 f := by
  have u (f) : s4 (fun a b c d=>f b a c d)=s4 f := sum_comm
  have v (f) : s4 (fun a b c d=>f a b d c)=s4 f := by unfold s4; sc; sc; /-> x✝³ : ℕ;  x✝² : x✝³ ∈ range nb;  x✝¹ : ℕ;  x✝ : x✝¹ ∈ range nb  ⊢ ∑ c ∈ range nb, ∑ d ∈ range nb, (fun a b c d => f a b d c) x✝³ x✝¹ c d = ∑ c ∈ range nb, ∑ d ∈ range nb, f x✝³ x✝¹ c d -/ exact sum_comm
  have a:=u f; have b:=v f; have c:=u fun a b c d=>f a b d c
  --> a : (s4 fun a b c d => f b a c d) = s4 f;  b : (s4 fun a b c d => f a b d c) = s4 f
  --> c : (s4 fun a b c d => (fun a b c d => f a b d c) b a c d) = s4 fun a b c d => f a b d c
  simp only [s4,sum_add_distrib] at a b c ⊢; linarith
lemma E2_g : E2=s4 G4 := by
  have sy (a b c d) : G4 c d a b=G4 a b c d := by
    have D (s a b) : DD s a b=DD s b a := by simp only [DD,mul_comm]
    have W (a b c d) : W4 c d a b=W4 a b c d := by simp only [W4,D _ c b,D _ d a]; /-> ⊢ DT c d * DT a b - DD 0 b c * DD 0 a d - DD 1 b c * DD 1 a d = DT a b * DT c d - DD 0 a d * DD 0 b c - DD 1 a d * DD 1 b c -/ ring
    have E : ERI c d a b=ERI a b c d := by unfold ERI; rw [mul_comm (SS c d),add_comm]; congr 2; sc; /-> x✝ : x✝¹ ∈ range 3  ⊢ (pc c d x✝¹ - pc a b x✝¹) ^ 2 = (pc a b x✝¹ - pc c d x✝¹) ^ 2 -/ ring
    unfold G4; rw [E,W a b c d,W b a c d,W a b d c,W b a d c]
    --> ⊢ (if c < d ∨ a < b then 0 else ((if c = d then 0.5 else 1) * if a = b then 0.5 else 1) * (W4 a b c d + W4 a b d c + W4 b a c d + W4 b a d c) * ERI a b c d) = if a < b ∨ c < d then 0 else ((if a = b then 0.5 else 1) * if c = d then 0.5 else 1) * (W4 a b c d + W4 b a c d + W4 a b d c + W4 b a d c) * ERI a b c d
    exact if_congr or_comm rfl (by ring)
  have u (f) : s4 (fun a b c d=>f a b c d+f c d a b)=2*s4 f := by
    have : s4 (fun a b c d=>f c d a b)=s4 f := by
      simpa only [s4,sum_product] using sum_comm (s:=range nb×ˢrange nb) (t:=range nb×ˢrange nb) (f:=fun p q=>f q.1 q.2 p.1 p.2)
    simp only [s4,sum_add_distrib] at this ⊢; linarith
  apply mul_left_cancel₀ (two_ne_zero (α:=ℝ))
  --> ⊢ 2 * E2 = 2 * s4 G4
  refine (u _).symm.trans (Eq.trans ?_ (u _))
  --> ⊢ (s4 fun a b c d => (if a < c then 0 else ↑(if a = c then 1 else 2) * G4 a b c d) + if c < a then 0 else ↑(if c = a then 1 else 2) * G4 c d a b) = s4 fun a b c d => G4 a b c d + G4 c d a b
  congr 1; ext a b c d
  --> a b c d : ℕ  ⊢ (… + …) = G4 a b c d + G4 c d a b
  rw [sy a b c d]; /-> ⊢ (… + if c < a then 0 else ↑(if c = a then 1 else 2) * G4 a b c d) = G4 a b c d + G4 a b c d -/ split_ifs <;> first | omega | ring
lemma E2_s : s4 G4=s4 fun a b c d=>W4 a b c d*ERI a b c d := by
  have s (a b) : SS a b=SS b a := by rw [←SS_eq,←SS_eq,gn_comm,add_comm]
  have p (a b) : pw a b=pw b a := by unfold pw; /-> ⊢ bs a * bs b / (bs a + bs b) = bs b * bs a / (bs b + bs a) -/ ring
  have q (a b k) : pc a b k=pc b a k := by unfold pc; /-> ⊢ (bs b * bR a k + bs a * bR b k) / (bs a + bs b) = (bs a * bR b k + bs b * bR a k) / (bs b + bs a) -/ ring
  have u (a b c d) : ERI a b c d=ERI b a c d := by simp only [ERI,s a b,p a b,q a b]
  have v (a b c d) : ERI a b c d=ERI a b d c := by simp only [ERI,s c d,p c d,q c d]
  apply mul_left_cancel₀ (four_ne_zero (α:=ℝ))
  --> ⊢ 4 * s4 G4 = 4 * s4 fun a b c d => W4 a b c d * ERI a b c d
  refine (s4_sym _).symm.trans (Eq.trans ?_ (s4_sym _))
  --> ⊢ (s4 fun a b c d => G4 a b c d + G4 b a c d + G4 a b d c + G4 b a d c) = s4 fun a b c d => W4 a b c d * ERI a b c d + W4 b a c d * ERI b a c d + W4 a b d c * ERI a b d c + W4 b a d c * ERI b a d c
  congr 1; ext a b c d
  --> a b c d : ℕ
  --> ⊢ G4 a b c d + G4 b a c d + G4 a b d c + G4 b a d c = W4 a b c d * ERI a b c d + W4 b a c d * ERI b a c d + W4 a b d c * ERI a b d c + W4 b a d c * ERI b a d c
  unfold G4
  rw [u b a c d,u b a d c,v a b d c]
  split_ifs <;> first | omega | ring
lemma E2_eq : ∑a,∑b,(e4 a a b b-(if same a b then 1 else 0)*e4 a b b a)=E2 := by
  rw [E2_g,E2_s]
  --> ⊢ ∑ a, ∑ b, (e4 a a b b - (if same a b then 1 else 0) * e4 a b b a) = s4 fun a b c d => W4 a b c d * ERI a b c d
  simp only [e4,bil,mul_sum,←sum_sub_distrib,sum_comm (s:=(univ:Finset (Fin 17))) (t:=range nb),s4,W4]
  --> ⊢ ∑ x ∈ range nb, ∑ x_1 ∈ range nb, ∑ x_2 ∈ range nb, ∑ y ∈ range nb, ∑ x_3, ∑ x_4, (C2 (↑x_3) x * C2 (↑x_3) x_1 * (C2 (↑x_4) x_2 * C2 (↑x_4) y * ERI x x_1 x_2 y) - (if same x_3 x_4 then 1 else 0) * (C2 (↑x_3) x * C2 (↑x_4) x_1 * (C2 (↑x_4) x_2 * C2 (↑x_3) y * ERI x x_1 x_2 y))) = ∑ a ∈ range nb, ∑ b ∈ range nb, ∑ c ∈ range nb, ∑ d ∈ range nb, (DT a b * DT c d - DD 0 a d * DD 0 b c - DD 1 a d * DD 1 b c) * ERI a b c d
  sc; sc; sc; sc
  --> x✝⁷ : ℕ;  x✝⁶ : x✝⁷ ∈ range nb;  x✝⁵ : ℕ;  x✝⁴ : x✝⁵ ∈ range nb;  x✝³ : ℕ;  x✝² : x✝³ ∈ range nb
  --> x✝¹ : ℕ;  x✝ : x✝¹ ∈ range nb
  --> ⊢ ∑ x, ∑ x_1, (C2 (↑x) x✝⁷ * C2 (↑x) x✝⁵ * (C2 (↑x_1) x✝³ * C2 (↑x_1) x✝¹ * ERI x✝⁷ x✝⁵ x✝³ x✝¹) - (if same x x_1 then 1 else 0) * (C2 (↑x) x✝⁷ * C2 (↑x_1) x✝⁵ * (C2 (↑x_1) x✝³ * C2 (↑x) x✝¹ * ERI x✝⁷ x✝⁵ x✝³ x✝¹))) = (DT x✝⁷ x✝⁵ * DT x✝³ x✝¹ - DD 0 x✝⁷ x✝¹ * DD 0 x✝⁵ x✝³ - DD 1 x✝⁷ x✝¹ * DD 1 x✝⁵ x✝³) * ERI x✝⁷ x✝⁵ x✝³ x✝¹
  simp only [DT,DD,sum_range (n:=17),sum_mul_sum]; simp only [←sum_sub_distrib,sum_mul]; sc; sc
  --> x✝¹⁰ : x✝¹¹ ∈ range nb;  x✝⁸ : x✝⁹ ∈ range nb;  x✝³ : Fin 17;  x✝² : x✝³ ∈ univ;  x✝¹ : Fin 17
  --> x✝ : x✝¹ ∈ univ  ⊢ (long)
  unfold same; split_ifs <;> first | omega | ring
def SV (y:ℝ) (x:Cf 17) := ∑i,1/‖x i- !₂[0,0,y]‖
lemma coul_eq (x:Cf 17) : coulomb nuclei x=1/2*∑i,∑j,1/‖x j-x i‖-(3*SV (-5.657) x+SV (-1.921) x+6*SV 2.648 x+7*SV 0.43 x) := by
  rw [coulomb,sum_sub_distrib]; refine congrArg₂ _ ?_ ?_
  --> ⊢ ∑ x_1, ∑ j < x_1, 1 / ‖x x_1 - x j‖ = 1 / 2 * ∑ i, ∑ j, 1 / ‖x j - x i‖
  · let g (i j:Fin 17) := if j< i then 1/‖x i-x j‖ else 0
    have a (i) : ∑j∈Iio i,1/‖x i-x j‖=∑j,g i j := by rw [←sum_filter,filter_gt_eq_Iio]
    have b (i j) : 1/‖x j-x i‖=g i j+g j i := by
      rcases lt_trichotomy i j with h|h|h
      --> h : i < j
      simp [g,h,h.not_gt]; simp [g,h]; /-> h : j < i -/ simp [g,h,h.not_gt,norm_sub_rev]
    simp only [a]; simp only [b,sum_add_distrib]; rw [sum_comm (f:=fun i j=>g j i)]; /-> ⊢ ∑ x, ∑ j, g x j = 1 / 2 * (∑ x, ∑ j, g x j + ∑ y, ∑ x, g y x) -/ ring
  --> ⊢ ∑ x_1, (List.map (fun n => n.1 / ‖x x_1 - n.2‖) nuclei).sum = … + 7 * SV 0.43 x
  simp only [SV,mul_sum,←sum_add_distrib]; sc
  --> x✝¹ : Fin 17;  x✝ : x✝¹ ∈ univ
  --> ⊢ (List.map (fun n => n.1 / ‖x x✝¹ - n.2‖) nuclei).sum = 3 * (1 / ‖x x✝¹ - !₂[0, 0, -5.657]‖) + 1 / ‖x x✝¹ - !₂[0, 0, -1.921]‖ + 6 * (1 / ‖x x✝¹ - !₂[0, 0, 2.648]‖) + 7 * (1 / ‖x x✝¹ - !₂[0, 0, 0.43]‖)
  simp only [nuclei,List.map,List.sum_cons,List.sum_nil]; /-> ⊢ 3 / ‖x x✝¹ - !₂[0, 0, -5.657]‖ + (1 / ‖x x✝¹ - !₂[0, 0, -1.921]‖ + (6 / ‖x x✝¹ - !₂[0, 0, 2.648]‖ + (7 / ‖x x✝¹ - !₂[0, 0, 0.43]‖ + 0))) = … -/ ring
lemma potI {f:Cf 17→ℝ} {Z J:ℝ} {v:ℝ→ℝ} (z:HI (fun x=>f x^2) Z) (j:HI (fun x=>∑i,∑j,1/‖x j-x i‖*f x^2) J) (V:∀y:ℝ,HI (fun x=>∑i,1/‖x i- !₂[0,0,y]‖*f x^2) (v y)) :
    HI (fun x=>(coulomb nuclei x+nuclearRepulsion nuclei)*f x^2) (1/2*J-(3*v (-5.657)+v (-1.921)+6*v 2.648+7*v 0.43)+nuclearRepulsion nuclei*Z) :=
  (((j.mul (1/2)).sub (((((V (-5.657)).mul 3).add (V (-1.921))).add ((V 2.648).mul 6)).add ((V 0.43).mul 7))).add (z.mul (nuclearRepulsion nuclei))).cg (fun x=>by simp only [coul_eq,SV,←sum_mul]; ring) rfl
lemma upper (B:BP) (N:∀i<17,0<nrm i) (e) (E:∀g,(molecule 17 9 nuclei).IsState g → e≤(molecule 17 9 nuclei).energy g) : e≤E1+E2/2+nuclearRepulsion nuclei := by
  have O : ON ph := fun i j s=>(phS B i j).cg (fun _=>one_mul _) (gs2 N i j s)
  have z : HI (fun x=>Sl ph x^2) (ZZ 17) := ((sc1 O (phS B)).mul (1/17)).cg (fun x=>by simp [S1_eq]) (by simp [gs2 N _ _ Iff.rfl]; /-> ⊢ 17⁻¹ * (ZZ 17 * 17) = ZZ 17 -/ ring)
  have j := sc2 O (phE B)
  --> j : HI (fun x => ∑ i, ∑ j, 1 / ‖x j - x i‖ * Sl ph x ^ 2) (ZZ (15 + 2) * ∑ a, ∑ b, (e4 a a b b - (if same a b then 1 else 0) * e4 a b b a))
  rw [E2_eq] at j
  --> j : HI (fun x => ∑ i, ∑ j, 1 / ‖x j - x i‖ * Sl ph x ^ 2) (ZZ (15 + 2) * E2)
  have V := potI (v:=fun y=>ZZ 17*trc (VV y)) z j fun y=>(sc1 O (phV B y)).cg (fun x=>by simp only [S1_eq]) rfl
  --> V : HI (fun x => (coulomb nuclei x + nuclearRepulsion nuclei) * Sl ph x ^ 2) (1 / 2 * (ZZ (15 + 2) * E2) - (3 * (ZZ 17 * trc (VV (-5.657))) + ZZ 17 * trc (VV (-1.921)) + 6 * (ZZ 17 * trc (VV 2.648)) + 7 * (ZZ 17 * trc (VV 0.43))) + nuclearRepulsion nuclei * ZZ 17)
  have T : HI (fun x=>∑i,∑k,dv (Sl ph) i k x^2) (ZZ 17*∑k,trc (TK k)) := (HI.sum univ fun k _=>sc1 O (phT B k)).cg (fun x=>by rw [sum_comm]; simp only [Sl_d (ph_cd 1),one_mul]) (mul_sum _ _ _).symm
  refine (cutoff nuclei (Sl_cd (ph_cd ⊤)) (Sl_P _) ZZ_pos z T V E).trans_eq ?_
  --> ⊢ (1 / 2 * (ZZ 17 * ∑ k, trc (TK k)) + (1 / 2 * (ZZ (15 + 2) * E2) - (3 * (ZZ 17 * trc (VV (-5.657))) + ZZ 17 * trc (VV (-1.921)) + 6 * (ZZ 17 * trc (VV 2.648)) + 7 * (ZZ 17 * trc (VV 0.43))) + nuclearRepulsion nuclei * ZZ 17)) / ZZ 17 = …
  rw [div_eq_iff ZZ_pos.ne',E1_eq]; /-> ⊢ 1 / 2 * (ZZ 17 * ∑ k, trc (TK k)) + … = (1 / 2 * ∑ k, trc (TK k) - (3 * trc (VV (-5.657)) + trc (VV (-1.921)) + 6 * trc (VV 2.648) + 7 * trc (VV 0.43)) + E2 / 2 + nuclearRepulsion nuclei) * ZZ 17 -/ ring
end
noncomputable section
open Real MeasureTheory Finset Numerics
lemma lower {l f} (S:Sys l) (st:(molecule 17 9 nuclei).IsState f) : low l+nuclearRepulsion nuclei≤(molecule 17 9 nuclei).energy f+(1+PH l-ZH l)*mean (SV (-1.921)) f := by
  obtain ⟨h0,c,P,N⟩:=st
  --> h0 : ContDiff ℝ (↑⊤) f;  c : HasCompactSupport f;  P : (molecule 17 9 nuclei).Allowed f
  --> N : ∫ (x : Fin 17 → Space), f x ^ 2 = 1
  have h : ContDiff ℝ 1 f := h0.of_le (by simp)
  have cf:=h.continuous
  --> cf : Continuous f
  have z : HI (fun x=>f x^2) 1 := .ne N one_pos
  have j := HI.sum univ fun i _=>HI.sum univ fun j _=>HI.of (int2 cf c i j)
  --> j : HI (fun x => ∑ i, ∑ i_1, 1 / ‖x i_1 - x i‖ * f x ^ 2) (∑ i, ∑ i_1, ∫ (x : Cf (15 + 2)), 1 / ‖x i_1 - x i‖ * f x ^ 2)
  have v (i y) := HI.of (int1 cf c i (nuc y))
  --> v : ∀ (i : Fin (16 + 1)) (y : ℝ), HI (fun x => 1 / ‖x i - nuc y‖ * f x ^ 2) (∫ (x : Cf (16 + 1)), 1 / ‖x i - nuc y‖ * f x ^ 2)
  have V := potI z j fun y=>HI.sum univ fun i _=>v i y
  have T (i) := HI.sum univ fun k _=>HI.of (f:=fun x=>dv f i k x^2) (((dv_c h i k).pow 2).integrable_of_hasCompactSupport (csq (c.fderiv_apply ℝ _)))
  --> T : ∀ (i : Fin 17), HI (fun x => ∑ i_1, dv f i i_1 x ^ 2) (∑ i_1, ∫ (x : Cf 17), dv f i i_1 x ^ 2)
  have E := HI.of (((HI.sum univ fun i _=>T i).mul (1/2)).add V).1
  --> E : HI (fun x => 1 / 2 * ∑ i, ∑ i_1, dv f i i_1 x ^ 2 + (coulomb nuclei x + nuclearRepulsion nuclei) * f x ^ 2) (∫ (x : Cf 17), 1 / 2 * ∑ i, ∑ i_1, dv f i i_1 x ^ 2 + (coulomb nuclei x + nuclearRepulsion nuclei) * f x ^ 2)
  rw [←en_eq] at E
  --> E : HI … ((molecule 17 9 nuclei).energy f)
  have A : HI (fun x=>SV (-1.921) x*f x^2) (mean (SV (-1.921)) f) := .of ((HI.sum univ fun i _=>v i (-1.921)).cg (fun x=>(sum_mul _ _ _).symm) rfl).1
  have W (i) := HI.of (Continuous.integrable_of_hasCompactSupport (f:=fun x:Cf 17=>(WW l (uz (x i))-mu l)*f x^2) (by fun_prop) (cml c))
  --> W : ∀ (i : Fin 17), HI (fun x => (WW l (uz (x i)) - mu l) * f x ^ 2) (∫ (x : Cf 17), (WW l (uz (x i)) - mu l) * f x ^ 2)
  have Q (i) : ∃q,HI (fun x=>1/2*∑k,dv f i k x^2+VC l (x i)*f x^2) q := ⟨_,((((T i).mul (1/2)).add (W i)).sub (((((v i (-5.657)).mul 3).add ((v i (-1.921)).mul (ZH l-PH l))).add ((v i 2.648).mul 6)).add ((v i 0.43).mul 7))).cg (fun x=>by unfold VC; ring) rfl⟩
  choose q Q using Q
  --> q : Fin 17 → ℝ
  --> Q : ∀ (i : Fin 17), HI (fun x => 1 / 2 * ∑ k, dv f i k x ^ 2 + VC l (x i) * f x ^ 2) (q i)
  have m := ((HI.sum univ fun i _=>Q i).add (z.mul (17*mu l-JJ l/2+nuclearRepulsion nuclei))).lea (E.add (A.mul (1+PH l-ZH l))) (ae_dist.mono fun x hx=>by
    --> x : Cf 17;  hx : ∀ (i j : Fin 17), i ≠ j → x i ≠ x j
    --> ⊢ ∑ i, (1 / 2 * ∑ k, dv f i k x ^ 2 + VC l (x i) * f x ^ 2) + (17 * mu l - JJ l / 2 + nuclearRepulsion nuclei) * f x ^ 2 ≤ 1 / 2 * ∑ i, ∑ i_1, dv f i i_1 x ^ 2 + (coulomb nuclei x + nuclearRepulsion nuclei) * f x ^ 2 + (1 + PH l - ZH l) * (SV (-1.921) x * f x ^ 2)
    have o := onsager S.c x hx
    --> o : 2 * ∑ i, WW l (uz (x i)) - JJ l ≤ ∑ i, ∑ j, 1 / ‖x j - x i‖
    simp only [coul_eq,SV,VC,nuc,sum_add_distrib,sum_sub_distrib,←sum_mul,←mul_sum,sum_const,card_univ,Fintype.card_fin,nsmul_eq_mul]
    linear_combination f x^2/2*o)
  --> m : ∑ i, q i + (17 * mu l - JJ l / 2 + nuclearRepulsion nuclei) * 1 ≤ (molecule 17 9 nuclei).energy f + (1 + PH l - ZH l) * mean (SV (-1.921)) f
  choose b bm bL bb be using fun a:(_:ℤ)×ℕ=>Sec.rz (s:=sn l a.1) (S.s _ (by omega)) a.1 a.2
  --> b : (_ : ℤ) × ℕ → Space → ℝ;  bm : ∀ (a : (_ : ℤ) × ℕ), Measurable (b a)
  --> bL : ∀ (a : (_ : ℤ) × ℕ), MemLp (b a) 2 volume
  --> bb : ∀ (a : (_ : ℤ) × ℕ), ∫ (x : Space), b a x ^ 2 ≤ bet (sn l a.fst) a.snd * (4 * π)
  --> be : ∀ (a : (_ : ℤ) × ℕ) (f : ↥CC), ∫ (x : Space), b a x * ↑f x = LL (sn l a.fst) a.snd (co a.fst ↑f)
  choose o O ob using fun a=>pauli cf c P N (bm a) (bL a)
  --> o : (_ : ℤ) × ℕ → Fin (16 + 1) → ℝ
  --> O : ∀ (a : (_ : ℤ) × ℕ) (i : Fin (16 + 1)), HI (fun r => (∫ (y : Space), b a y * f (ins i y r)) ^ 2) (o a i)
  --> ob : ∀ (a : (_ : ℤ) × ℕ), ∑ i, o a i ≤ 2 * ∫ (y : Space), b a y ^ 2
  have u (i) : 0≤4*π*q i+∑a∈idx l,o a i := ((((Q i).sl i).mul (4*π)).add (HI.sum (idx l) fun a _=>O a i)).nn fun r=>by
    --> i : Fin 17;  r : Cf 16
    --> ⊢ 0 ≤ (4 * π * ∫ (y : Space), 1 / 2 * ∑ k, dv f i k (ins i y r) ^ 2 + VC l (ins i y r i) * f (ins i y r) ^ 2) + ∑ i_1 ∈ idx l, (∫ (y : Space), b i_1 y * f (ins i y r)) ^ 2
    have d : ContDiff ℝ 1 fun y=>f (ins i y r) := h.comp (ins_cd i r)
    have k := cs_ins c i r
    --> k : HasCompactSupport fun y => f (ins i y r)
    refine (oneb S d k).trans (add_le_add (mul_le_mul_of_nonneg_left ((uncap l d k).trans_eq ?_) (by positivity)) (sum_le_sum fun a _=>?_))
    --> ⊢ ∫ (x : Space), 1 / 2 * ∑ k, pd (fun y => f (ins i y r)) k x ^ 2 + VC l x * f (ins i x r) ^ 2 = …
    · simp only [pd_ins h,ins_s]
    --> a : (_ : ℤ) × ℕ;  x✝ : a ∈ idx l
    --> ⊢ LL (sn l a.fst) a.snd (co a.fst fun y => f (ins i y r)) ^ 2 ≤ (∫ (y : Space), b a y * f (ins i y r)) ^ 2
    · exact (congrArg (·^2) (be a ⟨_,d.continuous,d.continuous.memLp_of_hasCompactSupport k⟩)).ge
  have u2 := sum_nonneg (s:=univ) fun i _=>u i
  --> u2 : 0 ≤ ∑ i, (4 * π * q i + ∑ a ∈ idx l, o a i)
  rw [sum_add_distrib,←mul_sum,sum_comm] at u2
  --> u2 : 0 ≤ 4 * π * ∑ i, q i + ∑ y ∈ idx l, ∑ x, o y x
  have u3 := sum_le_sum (s:=idx l) fun a _=>(ob a).trans (mul_le_mul_of_nonneg_left (bb a) zero_le_two)
  --> u3 : ∑ i ∈ idx l, ∑ i_1, o i i_1 ≤ ∑ i ∈ idx l, 2 * (bet (sn l i.fst) i.snd * (4 * π))
  have t : ∑a∈idx l,bet (sn l a.1) a.2=tr (3*l)+2*tr (3*l+1) := by
    rw [idx,sum_sigma]; change ∑n∈({0,1,-1}:Finset ℤ),tr (sn l n)=_
    --> ⊢ ∑ n ∈ {0, 1, -1}, tr (sn l n) = tr (3 * l) + 2 * tr (3 * l + 1)
    simp [sn]; /-> ⊢ tr (3 * l + 1) + tr (3 * l + 1) = 2 * tr (3 * l + 1) -/ ring
  rw [←mul_sum,←sum_mul,t] at u3
  --> u3 : ∑ i ∈ idx l, ∑ i_1, o i i_1 ≤ 2 * ((tr (3 * l) + 2 * tr (3 * l + 1)) * (4 * π))
  have : 0≤∑i,q i+2*(tr (3*l)+2*tr (3*l+1)) := le_of_mul_le_mul_left (by linarith) pi_pos
  unfold low; /-> ⊢ 17 * mu l - 2 * (tr (3 * l) + 2 * tr (3 * l + 1)) - JJ l / 2 + nuclearRepulsion nuclei ≤ … -/ linarith
lemma fin {N} (S:Particles N) (A) {U L0 L1 a b:ℝ} (up:∀e,(∀g,S.IsState g → e≤S.energy g) → e≤U) (l0:∀g,S.IsState g → L0≤S.energy g-3.2*A g) (l1:∀g,S.IsState g → L1≤S.energy g+10*A g) (ha:a<(L1-U)/10) (hb:(U-L0)/3.2<b) : a≤S.groundValue A ∧ ¬b≤S.groundValue A := by
  have bd : BddBelow (S.energy '' {g|S.IsState g}) := ⟨(100*L0+32*L1)/132,by rintro _ ⟨g,h,rfl⟩; /-> g : (Fin N → Space) → ℝ;  h : g ∈ {g | S.IsState g}  ⊢ (100 * L0 + 32 * L1) / 132 ≤ S.energy g -/ linarith [l0 g h,l1 g h]⟩
  have u : S.groundEnergy≤U := up _ fun g h=>csInf_le bd ⟨g,h,rfl⟩
  have ne : {g|S.IsState g}.Nonempty := by by_contra h; /-> h : ¬{g | S.IsState g}.Nonempty  ⊢ False -/ linarith [up (U+1) fun g k=>(h ⟨g,k⟩).elim]
  let T := {a|∃ε>0,∀g,S.IsState g → S.energy g≤S.groundEnergy+ε → a≤A g}
  have m : a∈T := ⟨L1-U-10*a,by linarith,fun g h k=>by linarith [l1 g h]⟩
  have t : ∀x∈T,x≤(U-L0)/3.2 := by
    rintro x ⟨e,p,h⟩
    --> x e : ℝ;  p : e > 0
    --> h : ∀ (g : (Fin N → Space) → ℝ), S.IsState g → S.energy g ≤ S.groundEnergy + e → x ≤ A g
    rw [le_div_iff₀ (by norm_num)]
    --> ⊢ x * 3.2 ≤ U - L0
    refine le_of_forall_pos_le_add fun d q=>?_
    --> d : ℝ;  q : 0 < d  ⊢ x * 3.2 ≤ U - L0 + d
    obtain ⟨_,⟨g,s,rfl⟩,k⟩:=exists_lt_of_csInf_lt (ne.image S.energy) (lt_add_of_pos_right S.groundEnergy (lt_min p q))
    --> g : (Fin N → Space) → ℝ;  s : g ∈ {g | S.IsState g};  k : S.energy g < S.groundEnergy + min e d
    linarith [h g s (by linarith [min_le_left e d]),min_le_right e d,l0 g s]
  exact ⟨le_csSup ⟨_,t⟩ m,not_le.2 ((csSup_le ⟨a,m⟩ t).trans_lt hb)⟩
theorem main : Facts → Claim (2.94851) ∧ ¬Claim (13.86598) := by
  rintro ⟨a,b,c,d,e,f,g,h,_,B,N,u,v,w,_⟩
  --> a : ∀ l < 2, ∀ j < nc l, 0 ≤ cc l j ∧ 0 < cs l j;  b : ∀ l < 2, mu l ≤ -3e-3
  --> c : ∀ s < 6, 0 < nu s ∧ gU s 0 = 0 ∧ 100000000 ≤ gU s (nu s) ∧ gZ s 0 ≤ -10010 ∧ 10010 ≤ gZ s (nz s)
  --> d : ∀ s < 6, ∀ p < NN s, 0 ≤ ua s p ∧ 0 < hU s p ∧ 0 < hZ s p ∧ 0 < tt p s ∧ 0 < tU s p ∧ 0 < tZ s p ∧ ks s p ≤ 900
  --> e : ∀ s < 6, ∀ p < NN s, cnt s p = 0 ∧ 0 < GG s p 0 ∨ cnt s p = 1 ∧ GG s p 0 < 0
  --> f : ∀ s < 6, ∀ a < nk s, piv s a < NN s;  g : ∀ s < 6, psd (nk s) fun a b => MM s a b
  --> h : ∀ l < 2, nk (3 * l + 2) = 0;  left✝ : low 0 < low 1;  B : ∀ a < nb, 0 < bs a
  --> N : ∀ i < 17, 0 < nrm i;  u : (E1 + E2 / 2 - low 0) / 3.2 < 13.86598
  --> v : 2.94851 < (low 1 - (E1 + E2 / 2)) / 10
  --> w : ∀ l < 2, ∀ m < 3, gU (3 * l + m) 0 = gU (3 * l) 0 ∧ gU (3 * l + m) (nu (3 * l + m)) = gU (3 * l) (nu (3 * l)) ∧ gZ (3 * l + m) 0 = gZ (3 * l) 0 ∧ gZ (3 * l + m) (nz (3 * l + m)) = gZ (3 * l) (nz (3 * l))
  --> right✝ : True
  have S (l) (hl:l<2) : Sys l := ⟨fun m hm=>have k:3*l+m<6:=(by omega); ⟨⟨e _ k,f _ k,g _ k⟩,a _ (by omega),c _ k,d _ k⟩,fun m hm=>by obtain ⟨p,q,r,s⟩:=w l hl m hm; simp only [IB,p,q,r,s],b l hl,h l hl⟩
  refine fin (molecule 17 9 nuclei) (mean (SV (-1.921))) (L0:=low 0+nuclearRepulsion nuclei) (L1:=low 1+nuclearRepulsion nuclei) (upper (fun a h=>B a (mem_range.1 h)) N) (fun g s=>?_) (fun g s=>?_) (by rwa [add_sub_add_right_eq_sub]) (by rwa [add_sub_add_right_eq_sub])
  --> g : (Fin 17 → Space) → ℝ;  s : (molecule 17 9 nuclei).IsState g
  --> ⊢ low 0 + nuclearRepulsion nuclei ≤ (molecule 17 9 nuclei).energy g - 3.2 * mean (SV (-1.921)) g
  · have := lower (S 0 (by simp)) s
    --> this : low 0 + nuclearRepulsion nuclei ≤ (molecule 17 9 nuclei).energy g + (1 + PH 0 - ZH 0) * mean (SV (-1.921)) g
    rw [show 1+PH 0-ZH 0= -3.2 by norm_num [PH,ZH]] at this; /-> this : low 0 + nuclearRepulsion nuclei ≤ (molecule 17 9 nuclei).energy g + -3.2 * mean (SV (-1.921)) g -/ linarith
  --> g : (Fin 17 → Space) → ℝ;  s : (molecule 17 9 nuclei).IsState g
  --> ⊢ low 1 + nuclearRepulsion nuclei ≤ (molecule 17 9 nuclei).energy g + 10 * mean (SV (-1.921)) g
  · have := lower (S 1 (by simp)) s
    --> this : low 1 + nuclearRepulsion nuclei ≤ (molecule 17 9 nuclei).energy g + (1 + PH 1 - ZH 1) * mean (SV (-1.921)) g
    rwa [show 1+PH 1-ZH 1=10 by norm_num [PH,ZH]] at this
end
```
